# Spin correlation in the J₁–J₂ chain: a lower bound proved in Lean

## Problem

I want a rigorous lower bound on the antiferromagnetic correlation between third neighbours, −⟨Sᵢ·Sᵢ₊₃⟩, in the ground state of the frustrated spin-1/2 Heisenberg chain. The Hamiltonian is H = Σᵢ (Sᵢ·Sᵢ₊₁ + J₂ Sᵢ·Sᵢ₊₂) with J₂ = 0.2, where the chain is still gapless but close to dimerizing. The correlation is averaged over the sites, and the bound must hold in every ground state of every large enough ring of even length. The known value, from my own diagonalization of rings, extrapolated in their length, is 0.12324.

Please use the bootstrap for ground states of Fawzi, Fawzi and Scalet, and of Araújo, Klep, Garner, Vértesi and Navascués. It combines ⟨A†A⟩ ≥ 0 with the conditions ⟨[H, A]⟩ = 0 and ⟨A†[H, A]⟩ ≥ 0 for local operators A, and so needs no trial state and no upper bound on the energy. I want the tightest bound that this approach can give.

## Result

The exact value is at least 0.12284264. That is below the reference value by 0.32% of that value's size. The proof may go beyond the method asked for, which alone could give a much weaker bound.

## The claim in Lean 4

```lean
import Mathlib

open scoped Matrix

/-- The exchange between second neighbours. Between nearest neighbours it is 1. -/
noncomputable def secondNeighbour : ℝ := 0.2

/-- The distance between the two spins whose correlation is bounded. -/
abbrev distance : ℕ := 3

/-- Operators on spins 1/2 at the sites `Λ`. In a basis state each spin is up (0) or down (1). -/
abbrev Operator (Λ : Type) := Matrix (Λ → Fin 2) (Λ → Fin 2) ℂ

/-- The x, y and z components of one spin. -/
noncomputable def spinMatrix : Fin 3 → Matrix (Fin 2) (Fin 2) ℂ :=
  ![!![0, 1 / 2; 1 / 2, 0], !![0, -Complex.I / 2; Complex.I / 2, 0], !![1 / 2, 0; 0, -1 / 2]]

/-- Component `a` of the spin at site `x`. -/
noncomputable def spin {Λ : Type} [Fintype Λ] [DecidableEq Λ] (a : Fin 3) (x : Λ) : Operator Λ :=
  .of fun s t => if ∀ y, y ≠ x → s y = t y then spinMatrix a (s x) (t x) else 0

/-- The scalar product of the spins at `x` and `y`. -/
noncomputable def exchange {Λ : Type} [Fintype Λ] [DecidableEq Λ] (x y : Λ) : Operator Λ :=
  ∑ a, spin a x * spin a y

/-- The Hamiltonian of a ring of `L` spins. -/
noncomputable def hamiltonian (L : ℕ) [NeZero L] : Operator (ZMod L) :=
  ∑ x, (exchange x (x + 1) + secondNeighbour • exchange x (x + 2))

/-- The scalar product of spins `distance` apart, with the sign of antiferromagnetic order, summed
over the sites. -/
noncomputable def correlation (L : ℕ) [NeZero L] : Operator (ZMod L) :=
  ∑ x, (-1 : ℝ) ^ distance • exchange x (x + (distance : ZMod L))

/-- `ψ` is a normalised state, given by its amplitude on each basis state. -/
def IsState {B : Type} [Fintype B] (ψ : B → ℂ) : Prop :=
  ∑ s, ‖ψ s‖ ^ 2 = 1

/-- The mean of the operator `A` in the state `ψ`. -/
noncomputable def mean {B : Type} [Fintype B] (A : Matrix B B ℂ) (ψ : B → ℂ) : ℝ :=
  (star ψ ⬝ᵥ A *ᵥ ψ).re

/-- `ψ` is a state of least energy. -/
def IsGroundState {B : Type} [Fintype B] (H : Matrix B B ℂ) (ψ : B → ℂ) : Prop :=
  IsState ψ ∧ ∀ φ, IsState φ → mean H ψ ≤ mean H φ

/-- In every ground state of every large enough even ring, the correlation per site is at least
`bound`. -/
def Claim (bound : ℝ) : Prop :=
  ∀ᶠ n : ℕ in Filter.atTop, ∀ [NeZero n], ∀ ψ, IsGroundState (hamiltonian (2 * n)) ψ →
    2 * n * bound ≤ mean (correlation (2 * n)) ψ
```

## Numerical facts

These assertions were checked in ball arithmetic. The proof assumes them, as the proposition `Facts` about exact real numbers, with their definitions in the namespace `Numerics`. A body of `...` stands for an array in the certificate.

```python
# A certificate of the ground-state bootstrap. solver/README.md gives the argument.
# A configuration of spins is a number whose lowest bit is the first site.
bits = 64
J = real(1) / 5
between = 2  # the number of sites between the two spins of the correlation
sign = -1.0
bound = 0.12284264
eta = 0.000000000001

# pc counts down spins. st(c, t) is configuration number t < cnt(sites, c) among those with c of them, and pos is t.
def pc(i: Nat) -> Nat: ...
def pos(i: Nat) -> Nat: ...
def st(c: Nat, t: Nat) -> Nat: ...
def cnt(n: Nat, c: Nat) -> Nat: ...
# The energy per site less mu is shown to lie between edge(0) and edge(1), and <A†A> between weight(0) and weight(1).
def centre() -> Real: ...
def edge(i: Nat) -> Real: ...
def weight(i: Nat) -> Real: ...
mu = centre()

def ind(i: Nat, j: Nat) -> Real:
    return real(1) if i == j else real(0)

def sw(d: Nat, i: Nat) -> Nat:
    return i // 2 % 2 + 2 * (i % 2) + 4 * (i // 4) if d == 0 else i // 4 + 2 * (i // 2 % 2) + 4 * (i % 2)

# Exchanges the spins at x and x + d + 1.
@table(2, 14 - 2, 2 ** 14)
def mv(d: Nat, x: Nat, u: Nat) -> Nat:
    return u % 2 ** x + 2 ** x * (sw(d, u // 2 ** x % 8) + 8 * (u // 2 ** x // 8))

Jhalf = J / 2
Jdiag = (1 + J) / 4

# l terms of the Hamiltonian, on l + 2 sites.
@table(3, 16, 16)
def Hm(l: Nat, i: Nat, j: Nat) -> Real:
    return sum(ind(mv(0, x, i), j) / 2 + Jhalf * ind(mv(1, x, i), j) - Jdiag * ind(i, j) for x in range(l))

@table(16, 16)
def link(i: Nat, j: Nat) -> Nat:
    return sum(1 if mv(d, x, i) == j or i == j else 0 for d in range(2) for x in range(2))

assert all(link(i, j) != 0 or Hm(2, i, j) == 0 for i in range(16) for j in range(16))  # hlink

inside = 2 ** between
reach = 2 ** (between + 2)

def pairM(i: Nat, j: Nat) -> Real:
    return (real(1) if i % 2 == j // 2 // inside and i // 2 % inside == j // 2 % inside and i // 2 // inside == j % 2 else real(0)) / 2 - ind(i, j) / 4

# SU(2)-invariant matrices are stored in reduced form and unpacked in fixed-point arithmetic, with 2^41 standing for 0.
# The proof assumes nothing about the results, except what is asserted.
def cg(n: Nat, i: Nat, s: Nat) -> Nat: ...
def multiplet(n: Nat, i: Nat, s: Nat) -> Nat: ...
def half(n: Nat, i: Nat, t: Nat) -> Nat: ...
zero = 2199023255552

def times(c: Nat, v: Nat) -> Nat:
    return (c // 1048576 * v + c % 1048576 * v // 1048576) // 1048576 + 4398046511104 - v - 2 * c

# ---------------------------------------------------------------- The window _a, of n + 2 sites.
def size_a(i: Nat) -> Nat: ...
k_a = size_a(0)
n_a = 2 * k_a + 2
P_a = 2 ** n_a
Q_a = 2 ** (2 * k_a)
P1_a = 2 ** (n_a + 1)
P2_a = 2 ** (n_a + 2)
R_a = size_a(1)  # the number of operators A
nc_a = size_a(2)  # the number of inequalities
D_a = size_a(3)  # the size of a reduced index
K_a = size_a(4)  # the number of longer windows
ns_a = size_a(5)

assert pc(0) == 0 and all(pc(i) == i % 2 + pc(i // 2) for i in range(P2_a))  # hpc_a
assert all(pc(i) < n_a + 1 and pos(i) < cnt(n_a, pc(i)) and st(pc(i), pos(i)) == i for i in range(P_a)) and all(st(c, t) < P_a and pc(st(c, t)) == c and pos(st(c, t)) == t for c in range(n_a + 1) for t in range(cnt(n_a, c)))  # hsmall_a
assert all(pc(i) < n_a + 3 and pos(i) < cnt(n_a + 2, pc(i)) and st(pc(i), pos(i)) == i for i in range(P2_a)) and all(st(c, t) < P2_a and pc(st(c, t)) == c and pos(st(c, t)) == t for c in range(n_a + 3) for t in range(cnt(n_a + 2, c)))  # hlarge_a

# Positivity on the longer windows. T reduces the amplitudes, and Y(l, side) is a quadratic form in the reduced ones.
def T_a(a: Nat, s: Nat, b: Nat) -> Real: ...
def charge_a(a: Nat) -> Nat: ...
def csec_a(i: Nat) -> Nat: ...
def cpos_a(i: Nat) -> Nat: ...
def ccnt_a(c: Nat) -> Nat: ...
def cst_a(c: Nat, t: Nat) -> Nat: ...
def ydata_a(l: Nat, i: Nat) -> Real: ...
def ystart_a(s: Nat) -> Nat: ...
def ypos_a(side: Nat, i: Nat) -> Nat: ...
def ywidth_a(side: Nat, i: Nat) -> Nat: ...
def ypartner_a(side: Nat, i: Nat, t: Nat) -> Nat: ...
def yterms_a(side: Nat, i: Nat, s: Nat) -> Nat: ...
def yindex_a(side: Nat, i: Nat, s: Nat, u: Nat) -> Nat: ...
def yfactor_a(side: Nat, i: Nat, s: Nat, u: Nat) -> Real: ...

def yentry_a(l: Nat, s: Nat, a: Nat, b: Nat) -> Real:
    return ydata_a(l, ystart_a(s) + max(a, b) * (max(a, b) + 1) // 2 + min(a, b))

@table(K_a, 2, 4 * D_a * D_a, size_a(6))
def Ytable_a(l: Nat, side: Nat, i: Nat, t: Nat) -> Real:
    j = ypartner_a(side, i, t)
    return sum(yfactor_a(side, i, s, u) * sum(yfactor_a(side, j, s, v) * yentry_a(l, s, yindex_a(side, i, s, u), yindex_a(side, j, s, v)) for v in range(yterms_a(side, j, s))) for s in range(size_a(7) if t < ywidth_a(side, i) else 0) for u in range(yterms_a(side, i, s)))

def Y_a(l: Nat, side: Nat, a: Nat, b: Nat, c: Nat, d: Nat) -> Real:
    return Ytable_a(l, side, a + 4 * D_a * b, ypos_a(side, c + 4 * D_a * d)) if l < K_a else 0

@table(2, 4 * D_a, D_a)
def turn_a(side: Nat, b: Nat, c: Nat) -> Real:
    return T_a(b // 4, b % 4, c) if side == 0 else T_a(c, b % 4, b // 4)

@table(2, 4 * D_a, D_a)
def used_a(side: Nat, b: Nat, c: Nat) -> Nat:
    return 0 if turn_a(side, b, c) == 0 else 1

def inn_a(l: Nat, side: Nat, a: Nat, b: Nat, c: Nat, d: Nat) -> Real:
    return Y_a(l, side, a, b // 4, c, d // 4) if b % 4 == d % 4 else 0

def out_a(l: Nat, side: Nat, a: Nat, b: Nat, c: Nat, d: Nat) -> Real:
    return sum(0 if used_a(side, b, x) == 0 else turn_a(side, b, x) * sum(0 if used_a(side, d, y) == 0 else turn_a(side, d, y) * Y_a(l, side, a, x, c, y) for y in range(D_a)) for x in range(D_a))

def step_a(l: Nat, a: Nat, b: Nat, c: Nat, d: Nat) -> Real:
    return inn_a(l, 0, a, b, c, d) + inn_a(l, 1, b, a, d, c) - (out_a(l + 1, 0, a, b, c, d) + out_a(l + 1, 1, b, a, d, c))

assert all(charge_a(b) + 1 == charge_a(a) + s % 2 + s // 2 % 2 or T_a(a, s, b) == 0 for a in range(D_a) for s in range(4) for b in range(D_a))  # hT_a
assert all(csec_a(i) < ns_a and cpos_a(i) < ccnt_a(csec_a(i)) and cst_a(csec_a(i), cpos_a(i)) == i for i in range(4 * D_a * (4 * D_a))) and all(cst_a(c, t) < 4 * D_a * (4 * D_a) and csec_a(cst_a(c, t)) == c and cpos_a(cst_a(c, t)) == t for c in range(ns_a) for t in range(ccnt_a(c)))  # hsect_a
assert all(csec_a(a + 4 * D_a * b) + charge_a(a // 4) == size_a(8) + charge_a(b // 4) + a % 2 + a // 2 % 2 + b % 2 + b // 2 % 2 for a in range(4 * D_a) for b in range(4 * D_a))  # hcharge_a
assert all(psd(ccnt_a(c), lambda i, j: step_a(l, cst_a(c, i) % (4 * D_a), cst_a(c, i) // (4 * D_a), cst_a(c, j) % (4 * D_a), cst_a(c, j) // (4 * D_a))) for l in range(K_a) for c in range(ns_a))  # hchain_a

# G is the first of those forms, written on the window. Its mean is nonnegative.
@table(k_a + 1, Q_a, D_a, D_a)
def amp_a(k: Nat, w: Nat, a: Nat, b: Nat) -> Real:
    return ind(a, b) if k == 0 else sum(T_a(a, w % 4, c) * amp_a(k - 1, w // 4, c, b) for c in range(D_a))

@table(4 * D_a, 4 * D_a, 4 * D_a, 4 * D_a)
def first_a(c: Nat, d: Nat, a: Nat, b: Nat) -> Real:
    return out_a(0, 0, a, b, c, d) + out_a(0, 1, b, a, d, c)

@table(P2_a, 4 * D_a, 4 * D_a)
def Ghalf_a(i: Nat, c: Nat, d: Nat) -> Real:
    w = i // 4 % Q_a
    t = i // 4 // Q_a
    return sum(amp_a(k_a, w, a, b) * first_a(c, d, i % 4 + 4 * a, t + 4 * b) for a in range(D_a) for b in range(D_a))

def G_a(i: Nat, j: Nat) -> Real:
    w = j // 4 % Q_a
    t = j // 4 // Q_a
    return sum(amp_a(k_a, w, a, b) * Ghalf_a(i, j % 4 + 4 * a, t + 4 * b) for a in range(D_a) for b in range(D_a))

@table(P2_a, cnt(n_a + 2, k_a + 2))
def Gtable_a(i: Nat, t: Nat) -> Real:
    return G_a(i, st(pc(i), t)) if t < cnt(n_a + 2, pc(i)) else 0

# The operators A from n sites to n + 2 sites, the multipliers of translation invariance, and the operators C.
def Araw_adata(c: Nat, i: Nat) -> Nat: ...
def Araw_alayout(s: Nat, i: Nat) -> Nat: ...
Araw_aro = n_a + 2
Araw_aco = n_a
Araw_arh = 2 ** (Araw_aro // 2)
Araw_ach = 2 ** (Araw_aco // 2)

@table(2 ** Araw_aro)
def Araw_awidth(i: Nat) -> Nat:
    return 0 if pc(i) < 1 else cnt(Araw_aco, pc(i) - 1)

@table(R_a, 2 ** Araw_aro, cnt(Araw_aco, Araw_aco // 2))
def Araw_a0(c: Nat, i: Nat, t: Nat) -> Nat:
    j = st(pc(i) - 1, t)
    return zero if Araw_awidth(i) <= t else sum(times(cg(Araw_aro, i, s), times(cg(Araw_aco, j, s), Araw_adata(c, Araw_alayout(s, 0) + Araw_alayout(s, 1) * multiplet(Araw_aro, i, s) + multiplet(Araw_aco, j, s)))) for s in range(Araw_aco // 2 + 1)) - Araw_aco // 2 * zero

@table(R_a, 2 ** Araw_aro, cnt(Araw_aco, Araw_aco // 2))
def Araw_a1(c: Nat, i: Nat, t: Nat) -> Nat:
    h = i % Araw_arh
    terms = 0 if Araw_awidth(i) <= t else cnt(Araw_aro // 2, pc(h))
    return zero + sum(times(half(Araw_aro // 2, h, u), Araw_a0(c, i - h + st(pc(h), u), t)) for u in range(terms)) - terms * zero

@table(R_a, 2 ** Araw_aro, cnt(Araw_aco, Araw_aco // 2))
def Araw_a2(c: Nat, i: Nat, t: Nat) -> Nat:
    h = i // Araw_arh
    rest = i % Araw_arh
    terms = 0 if Araw_awidth(i) <= t else cnt((Araw_aro + 1) // 2, pc(h))
    return zero + sum(times(half((Araw_aro + 1) // 2, h, u), Araw_a1(c, rest + Araw_arh * st(pc(h), u), t)) for u in range(terms)) - terms * zero

@table(R_a, 2 ** Araw_aro, cnt(Araw_aco, Araw_aco // 2))
def Araw_a3(c: Nat, i: Nat, t: Nat) -> Nat:
    j = st(pc(i) - 1, t)
    h = j % Araw_ach
    terms = 0 if Araw_awidth(i) <= t else cnt(Araw_aco // 2, pc(h))
    return zero + sum(times(half(Araw_aco // 2, h, u), Araw_a2(c, i, pos(j - h + st(pc(h), u)))) for u in range(terms)) - terms * zero

@table(R_a, 2 ** Araw_aro, cnt(Araw_aco, Araw_aco // 2))
def Araw_a4(c: Nat, i: Nat, t: Nat) -> Nat:
    h = st(pc(i) - 1, t) // Araw_ach
    rest = st(pc(i) - 1, t) % Araw_ach
    terms = 0 if Araw_awidth(i) <= t else cnt((Araw_aco + 1) // 2, pc(h))
    return zero + sum(times(half((Araw_aco + 1) // 2, h, u), Araw_a3(c, i, pos(rest + Araw_ach * st(pc(h), u)))) for u in range(terms)) - terms * zero

def Araw_a(c: Nat, i: Nat, j: Nat) -> Nat:
    return Araw_a4(c, i, pos(j)) if pc(i) == pc(j) + 1 else zero

def Traw_adata(c: Nat, i: Nat) -> Nat: ...
def Traw_alayout(s: Nat, i: Nat) -> Nat: ...
Traw_aro = n_a + 1
Traw_aco = n_a + 1
Traw_arh = 2 ** (Traw_aro // 2)
Traw_ach = 2 ** (Traw_aco // 2)

@table(2 ** Traw_aro)
def Traw_awidth(i: Nat) -> Nat:
    return 0 if pc(i) < 0 else cnt(Traw_aco, pc(i) - 0)

@table(nc_a, 2 ** Traw_aro, cnt(Traw_aco, Traw_aco // 2))
def Traw_a0(c: Nat, i: Nat, t: Nat) -> Nat:
    j = st(pc(i) - 0, t)
    return zero if Traw_awidth(i) <= t else sum(times(cg(Traw_aro, i, s), times(cg(Traw_aco, j, s), Traw_adata(c, Traw_alayout(s, 0) + Traw_alayout(s, 1) * multiplet(Traw_aro, i, s) + multiplet(Traw_aco, j, s)))) for s in range(Traw_aco // 2 + 1)) - Traw_aco // 2 * zero

@table(nc_a, 2 ** Traw_aro, cnt(Traw_aco, Traw_aco // 2))
def Traw_a1(c: Nat, i: Nat, t: Nat) -> Nat:
    h = i % Traw_arh
    terms = 0 if Traw_awidth(i) <= t else cnt(Traw_aro // 2, pc(h))
    return zero + sum(times(half(Traw_aro // 2, h, u), Traw_a0(c, i - h + st(pc(h), u), t)) for u in range(terms)) - terms * zero

@table(nc_a, 2 ** Traw_aro, cnt(Traw_aco, Traw_aco // 2))
def Traw_a2(c: Nat, i: Nat, t: Nat) -> Nat:
    h = i // Traw_arh
    rest = i % Traw_arh
    terms = 0 if Traw_awidth(i) <= t else cnt((Traw_aro + 1) // 2, pc(h))
    return zero + sum(times(half((Traw_aro + 1) // 2, h, u), Traw_a1(c, rest + Traw_arh * st(pc(h), u), t)) for u in range(terms)) - terms * zero

@table(nc_a, 2 ** Traw_aro, cnt(Traw_aco, Traw_aco // 2))
def Traw_a3(c: Nat, i: Nat, t: Nat) -> Nat:
    j = st(pc(i) - 0, t)
    h = j % Traw_ach
    terms = 0 if Traw_awidth(i) <= t else cnt(Traw_aco // 2, pc(h))
    return zero + sum(times(half(Traw_aco // 2, h, u), Traw_a2(c, i, pos(j - h + st(pc(h), u)))) for u in range(terms)) - terms * zero

@table(nc_a, 2 ** Traw_aro, cnt(Traw_aco, Traw_aco // 2))
def Traw_a4(c: Nat, i: Nat, t: Nat) -> Nat:
    h = st(pc(i) - 0, t) // Traw_ach
    rest = st(pc(i) - 0, t) % Traw_ach
    terms = 0 if Traw_awidth(i) <= t else cnt((Traw_aco + 1) // 2, pc(h))
    return zero + sum(times(half((Traw_aco + 1) // 2, h, u), Traw_a3(c, i, pos(rest + Traw_ach * st(pc(h), u)))) for u in range(terms)) - terms * zero

def Traw_a(c: Nat, i: Nat, j: Nat) -> Nat:
    return Traw_a4(c, i, pos(j)) if pc(i) == pc(j) + 0 else zero

def Craw_adata(c: Nat, i: Nat) -> Nat: ...
def Craw_alayout(s: Nat, i: Nat) -> Nat: ...
Craw_aro = n_a
Craw_aco = n_a
Craw_arh = 2 ** (Craw_aro // 2)
Craw_ach = 2 ** (Craw_aco // 2)

@table(2 ** Craw_aro)
def Craw_awidth(i: Nat) -> Nat:
    return 0 if pc(i) < 0 else cnt(Craw_aco, pc(i) - 0)

@table(nc_a, 2 ** Craw_aro, cnt(Craw_aco, Craw_aco // 2))
def Craw_a0(c: Nat, i: Nat, t: Nat) -> Nat:
    j = st(pc(i) - 0, t)
    return zero if Craw_awidth(i) <= t else sum(times(cg(Craw_aro, i, s), times(cg(Craw_aco, j, s), Craw_adata(c, Craw_alayout(s, 0) + Craw_alayout(s, 1) * multiplet(Craw_aro, i, s) + multiplet(Craw_aco, j, s)))) for s in range(Craw_aco // 2 + 1)) - Craw_aco // 2 * zero

@table(nc_a, 2 ** Craw_aro, cnt(Craw_aco, Craw_aco // 2))
def Craw_a1(c: Nat, i: Nat, t: Nat) -> Nat:
    h = i % Craw_arh
    terms = 0 if Craw_awidth(i) <= t else cnt(Craw_aro // 2, pc(h))
    return zero + sum(times(half(Craw_aro // 2, h, u), Craw_a0(c, i - h + st(pc(h), u), t)) for u in range(terms)) - terms * zero

@table(nc_a, 2 ** Craw_aro, cnt(Craw_aco, Craw_aco // 2))
def Craw_a2(c: Nat, i: Nat, t: Nat) -> Nat:
    h = i // Craw_arh
    rest = i % Craw_arh
    terms = 0 if Craw_awidth(i) <= t else cnt((Craw_aro + 1) // 2, pc(h))
    return zero + sum(times(half((Craw_aro + 1) // 2, h, u), Craw_a1(c, rest + Craw_arh * st(pc(h), u), t)) for u in range(terms)) - terms * zero

@table(nc_a, 2 ** Craw_aro, cnt(Craw_aco, Craw_aco // 2))
def Craw_a3(c: Nat, i: Nat, t: Nat) -> Nat:
    j = st(pc(i) - 0, t)
    h = j % Craw_ach
    terms = 0 if Craw_awidth(i) <= t else cnt(Craw_aco // 2, pc(h))
    return zero + sum(times(half(Craw_aco // 2, h, u), Craw_a2(c, i, pos(j - h + st(pc(h), u)))) for u in range(terms)) - terms * zero

@table(nc_a, 2 ** Craw_aro, cnt(Craw_aco, Craw_aco // 2))
def Craw_a4(c: Nat, i: Nat, t: Nat) -> Nat:
    h = st(pc(i) - 0, t) // Craw_ach
    rest = st(pc(i) - 0, t) % Craw_ach
    terms = 0 if Craw_awidth(i) <= t else cnt((Craw_aco + 1) // 2, pc(h))
    return zero + sum(times(half((Craw_aco + 1) // 2, h, u), Craw_a3(c, i, pos(rest + Craw_ach * st(pc(h), u)))) for u in range(terms)) - terms * zero

def Craw_a(c: Nat, i: Nat, j: Nat) -> Nat:
    return Craw_a4(c, i, pos(j)) if pc(i) == pc(j) + 0 else zero

def unit_a(r: Nat) -> Real: ...
def coarse_a(r: Nat) -> Nat: ...
def coef_a(c: Nat, i: Nat) -> Real: ...

# A(r) has the entries (Aint - 2^25) unit(r), so that its products can be summed in whole numbers.
@table(R_a, P_a, P2_a)
def Aint_a(r: Nat, i: Nat, u: Nat) -> Nat:
    return (Araw_a(r, u, i) + 33554432 * coarse_a(r) + coarse_a(r) // 2 - zero) // coarse_a(r)

def piece_a(r: Nat, f: Nat, p: Nat, i: Nat, u: Nat) -> Nat:
    return Aint_a(r, i, p + 4 * u) if f == 0 else Aint_a(r, i, u + P_a * p) if f == 1 else sum(Aint_a(r, i, mv(f - 2, x, p + 4 * u)) for x in range(n_a))

def offset_a(f: Nat) -> Nat:
    return 33554432 if f < 2 else n_a * 33554432

def sector_a(p: Nat, i: Nat) -> Nat:
    return min(pc(i) + 1 - pc(p), n_a)

assert all(pc(u) == sector_a(p, i) or piece_a(r, f, p, i, u) == offset_a(f) for i in range(P_a) for r in range(R_a) for f in range(4) for p in range(4) for u in range(P_a))  # hpiece_a

@table(16 * R_a * P_a, cnt(n_a, k_a + 1))
def X_a(z: Nat, t: Nat) -> Nat:
    c = sector_a(z // 4 % 4, z // 4 // 4 // R_a)
    return piece_a(z // 4 // 4 % R_a, z % 4, z // 4 % 4, z // 4 // 4 // R_a, st(c, t)) if t < cnt(n_a, c) else 0

@table(16 * R_a * P_a, n_a + 1)
def Xsum_a(z: Nat, c: Nat) -> Nat:
    return sum(X_a(z, t) for t in range(cnt(n_a, c)))

def dot_a(y: Nat, z: Nat, c: Nat) -> Nat:
    return sum(X_a(y, t) * X_a(z, t) for t in range(cnt(n_a, c)))

def row_a(r: Nat, f: Nat, w: Nat) -> Nat:
    return f + 4 * (3 - w % 4 + 4 * (r + R_a * (w // 4)))

@table(R_a, 2, n_a + 3, cnt(n_a + 2, k_a + 2))
def rows_a(r: Nat, f: Nat, c: Nat, t: Nat) -> Nat:
    return row_a(r, f, st(c, t))

@table(R_a, 2, P2_a, cnt(n_a + 2, k_a + 2))
def dots_a(r: Nat, f: Nat, w: Nat, t: Nat) -> Nat:
    return dot_a(row_a(r, f, w), rows_a(r, f, pc(w), t), min(pc(w) - 1, n_a)) if t <= pos(w) else 0

def cached_a(r: Nat, f: Nat, w: Nat, v: Nat, y: Nat, z: Nat, c: Nat) -> Nat:
    return dots_a(r, f, w, pos(v)) if f < 2 and pos(v) <= pos(w) and row_a(r, f, w) == y and rows_a(r, f, pc(w), pos(v)) == z and min(pc(w) - 1, n_a) == c else dot_a(y, z, c)

def product_a(r: Nat, f: Nat, w: Nat, v: Nat, y: Nat, z: Nat, c: Nat) -> Nat:
    return cached_a(r, f, w, v, y, z, c) if v <= w else cached_a(r, f, v, w, z, y, c)

def gram_a(r: Nat, f: Nat, g: Nat, p: Nat, q: Nat, i: Nat, j: Nat) -> Real:
    c = sector_a(p, i)
    y = f + 4 * (p + 4 * (r + R_a * i))
    z = g + 4 * (q + 4 * (r + R_a * j))
    return (real(product_a(r, f, 3 - p + 4 * i, 3 - q + 4 * j, y, z, c)) - real(offset_a(g) * Xsum_a(y, c)) + (real(cnt(n_a, c) * offset_a(f) * offset_a(g)) - real(offset_a(f) * Xsum_a(z, c)))) * unit_a(r) * unit_a(r) if sector_a(q, j) == c else 0

# Minus A†A.
@table(R_a, P_a, P_a)
def N_a(r: Nat, j: Nat, i: Nat) -> Real:
    return -sum(gram_a(r, 0, 0, p, p, i, j) for p in range(4))

def drift_a(kind: Nat, c: Nat, i: Nat, j: Nat) -> Real:
    return N_a(c, j, i) if kind == 0 else (real(Craw_a(c, i, j)) - real(Craw_a(c, j, i))) * coef_a(c, 7)

# H times -A†A (kind 0) or times C (kind 1): the terms inside the n sites, and then all terms.
def Hinner_a(kind: Nat, c: Nat, i: Nat, j: Nat) -> Real:
    same = Jdiag * drift_a(kind, c, i, j)
    return sum(drift_a(kind, c, mv(0, x, i), j) / 2 + Jhalf * drift_a(kind, c, mv(1, x, i), j) - same for x in range(2 * k_a))

@table(R_a + nc_a, P_a, cnt(n_a, k_a + 1))
def Hcache_a(z: Nat, j: Nat, t: Nat) -> Real:
    return Hinner_a(0 if z < R_a else 1, z if z < R_a else z - R_a, st(pc(j), t) % P_a, j)

def Hcached_a(kind: Nat, c: Nat, i: Nat, j: Nat) -> Real:
    z = kind * R_a + c
    return Hcache_a(z, j, pos(i)) if (0 if z < R_a else 1) == kind and (z if z < R_a else z - R_a) == c and st(pc(j), pos(i)) % P_a == i else Hinner_a(kind, c, i, j)

def Hdrift_a(kind: Nat, c: Nat, i: Nat, j: Nat) -> Real:
    a = i % 4 + 4 * (i // 4 % 4)
    b = i % P_a // Q_a + 4 * (i // P_a)
    top = j // P_a
    return (sum(0 if link(a, j % 4 + 4 * q) == 0 else Hm(2, a, j % 4 + 4 * q) * drift_a(kind, c, q + 4 * (i // 4 // 4), j // 4) for q in range(4))
        + (Hcached_a(kind, c, i % P_a, j % P_a) if i // P_a == top else 0)
        + sum(0 if link(b, q + 4 * top) == 0 else Hm(2, b, q + 4 * top) * drift_a(kind, c, i % P_a % Q_a + Q_a * q, j % P_a) for q in range(4)))

# A†HA: the terms inside the n + 2 sites, and then all terms.
@table(R_a, P_a, P_a)
def AHAinner_a(r: Nat, i: Nat, j: Nat) -> Real:
    return sum(gram_a(r, 0, 2, p, p, i, j) for p in range(4)) / 2 + Jhalf * sum(gram_a(r, 0, 3, p, p, i, j) for p in range(4)) + Jdiag * n_a * N_a(r, j, i)

def AHA_a(r: Nat, i: Nat, j: Nat) -> Real:
    a = i // P_a
    b = j // P_a
    return (sum(0 if link(i % 4 + 4 * p, j % 4 + 4 * q) == 0 else Hm(2, i % 4 + 4 * p, j % 4 + 4 * q) * gram_a(r, 0, 0, p, q, i // 4, j // 4) for p in range(4) for q in range(4))
        + (AHAinner_a(r, i % P_a, j % P_a) if a == b else 0)
        + sum(0 if link(p + 4 * a, q + 4 * b) == 0 else Hm(2, p + 4 * a, q + 4 * b) * gram_a(r, 1, 1, p, q, i % P_a, j % P_a) for p in range(4) for q in range(4)))

# A†[H, A], summed over the operators A.
def optimal_a(i: Nat, j: Nat) -> Real:
    return sum(AHA_a(r, i, j) + Hdrift_a(0, r, i, j) for r in range(R_a))

@table(P2_a, cnt(n_a + 2, k_a + 2))
def Ktable_a(i: Nat, t: Nat) -> Real:
    return optimal_a(i, st(pc(i), t)) if t < cnt(n_a + 2, pc(i)) else 0

def shift_a(c: Nat, i: Nat, j: Nat) -> Real:
    return (real(Traw_a(c, i, j)) - real(zero)) * coef_a(c, 6)

# Inequality c, as an operator on the window. K and G are the entries of the two tables above.
def Z_a(c: Nat, i: Nat, j: Nat, K: Real, G: Real) -> Real:
    return (coef_a(c, 0) * (sign * (pairM(i % reach, j % reach) if i // reach == j // reach else 0))
        - (coef_a(c, 1) + 2 * mu * coef_a(c, 3)) * (sum(N_a(r, j % P_a, i % P_a) for r in range(R_a)) if i // P_a == j // P_a else 0)
        + coef_a(c, 2) * (Hm(1, i % 8, j % 8) if i // 8 == j // 8 else 0)
        - coef_a(c, 3) * K - coef_a(c, 4) * G - (coef_a(c, 5) + coef_a(c, 2) * mu) * ind(i, j) - Hdrift_a(1, c, i, j)
        + (shift_a(c, i % P1_a, j % P1_a) if i // P1_a == j // P1_a else 0) - (shift_a(c, i // 2, j // 2) if i % 2 == j % 2 else 0))

assert all(0 <= coef_a(c, 0) and 0 <= coef_a(c, 3) and 0 <= coef_a(c, 4) for c in range(nc_a))  # hsigns_a
assert all(psd(cnt(n_a + 2, z // nc_a), lambda a, b: Z_a(z % nc_a, st(z // nc_a, a), st(z // nc_a, b), Ktable_a(st(z // nc_a, a), b), Gtable_a(st(z // nc_a, a), b))) for z in range(nc_a * (n_a + 3)))  # hwindow_a

# What is left of the constant of inequality c if the correlation is below the bound.
def excess_a(c: Nat) -> Real:
    return coef_a(c, 5) - eta * (1 + R_a * coef_a(c, 3)) - coef_a(c, 0) * bound

# ---------------------------------------------------------------- The window _b, of n + 2 sites.
def size_b(i: Nat) -> Nat: ...
k_b = size_b(0)
n_b = 2 * k_b + 2
P_b = 2 ** n_b
Q_b = 2 ** (2 * k_b)
P1_b = 2 ** (n_b + 1)
P2_b = 2 ** (n_b + 2)
R_b = size_b(1)  # the number of operators A
nc_b = size_b(2)  # the number of inequalities
D_b = size_b(3)  # the size of a reduced index
K_b = size_b(4)  # the number of longer windows
ns_b = size_b(5)

assert pc(0) == 0 and all(pc(i) == i % 2 + pc(i // 2) for i in range(P2_b))  # hpc_b
assert all(pc(i) < n_b + 1 and pos(i) < cnt(n_b, pc(i)) and st(pc(i), pos(i)) == i for i in range(P_b)) and all(st(c, t) < P_b and pc(st(c, t)) == c and pos(st(c, t)) == t for c in range(n_b + 1) for t in range(cnt(n_b, c)))  # hsmall_b
assert all(pc(i) < n_b + 3 and pos(i) < cnt(n_b + 2, pc(i)) and st(pc(i), pos(i)) == i for i in range(P2_b)) and all(st(c, t) < P2_b and pc(st(c, t)) == c and pos(st(c, t)) == t for c in range(n_b + 3) for t in range(cnt(n_b + 2, c)))  # hlarge_b

# Positivity on the longer windows. T reduces the amplitudes, and Y(l, side) is a quadratic form in the reduced ones.
def T_b(a: Nat, s: Nat, b: Nat) -> Real: ...
def charge_b(a: Nat) -> Nat: ...
def csec_b(i: Nat) -> Nat: ...
def cpos_b(i: Nat) -> Nat: ...
def ccnt_b(c: Nat) -> Nat: ...
def cst_b(c: Nat, t: Nat) -> Nat: ...
def ydata_b(l: Nat, i: Nat) -> Real: ...
def ystart_b(s: Nat) -> Nat: ...
def ypos_b(side: Nat, i: Nat) -> Nat: ...
def ywidth_b(side: Nat, i: Nat) -> Nat: ...
def ypartner_b(side: Nat, i: Nat, t: Nat) -> Nat: ...
def yterms_b(side: Nat, i: Nat, s: Nat) -> Nat: ...
def yindex_b(side: Nat, i: Nat, s: Nat, u: Nat) -> Nat: ...
def yfactor_b(side: Nat, i: Nat, s: Nat, u: Nat) -> Real: ...

def yentry_b(l: Nat, s: Nat, a: Nat, b: Nat) -> Real:
    return ydata_b(l, ystart_b(s) + max(a, b) * (max(a, b) + 1) // 2 + min(a, b))

@table(K_b, 2, 4 * D_b * D_b, size_b(6))
def Ytable_b(l: Nat, side: Nat, i: Nat, t: Nat) -> Real:
    j = ypartner_b(side, i, t)
    return sum(yfactor_b(side, i, s, u) * sum(yfactor_b(side, j, s, v) * yentry_b(l, s, yindex_b(side, i, s, u), yindex_b(side, j, s, v)) for v in range(yterms_b(side, j, s))) for s in range(size_b(7) if t < ywidth_b(side, i) else 0) for u in range(yterms_b(side, i, s)))

def Y_b(l: Nat, side: Nat, a: Nat, b: Nat, c: Nat, d: Nat) -> Real:
    return Ytable_b(l, side, a + 4 * D_b * b, ypos_b(side, c + 4 * D_b * d)) if l < K_b else 0

@table(2, 4 * D_b, D_b)
def turn_b(side: Nat, b: Nat, c: Nat) -> Real:
    return T_b(b // 4, b % 4, c) if side == 0 else T_b(c, b % 4, b // 4)

@table(2, 4 * D_b, D_b)
def used_b(side: Nat, b: Nat, c: Nat) -> Nat:
    return 0 if turn_b(side, b, c) == 0 else 1

def inn_b(l: Nat, side: Nat, a: Nat, b: Nat, c: Nat, d: Nat) -> Real:
    return Y_b(l, side, a, b // 4, c, d // 4) if b % 4 == d % 4 else 0

def out_b(l: Nat, side: Nat, a: Nat, b: Nat, c: Nat, d: Nat) -> Real:
    return sum(0 if used_b(side, b, x) == 0 else turn_b(side, b, x) * sum(0 if used_b(side, d, y) == 0 else turn_b(side, d, y) * Y_b(l, side, a, x, c, y) for y in range(D_b)) for x in range(D_b))

def step_b(l: Nat, a: Nat, b: Nat, c: Nat, d: Nat) -> Real:
    return inn_b(l, 0, a, b, c, d) + inn_b(l, 1, b, a, d, c) - (out_b(l + 1, 0, a, b, c, d) + out_b(l + 1, 1, b, a, d, c))

assert all(charge_b(b) + 1 == charge_b(a) + s % 2 + s // 2 % 2 or T_b(a, s, b) == 0 for a in range(D_b) for s in range(4) for b in range(D_b))  # hT_b
assert all(csec_b(i) < ns_b and cpos_b(i) < ccnt_b(csec_b(i)) and cst_b(csec_b(i), cpos_b(i)) == i for i in range(4 * D_b * (4 * D_b))) and all(cst_b(c, t) < 4 * D_b * (4 * D_b) and csec_b(cst_b(c, t)) == c and cpos_b(cst_b(c, t)) == t for c in range(ns_b) for t in range(ccnt_b(c)))  # hsect_b
assert all(csec_b(a + 4 * D_b * b) + charge_b(a // 4) == size_b(8) + charge_b(b // 4) + a % 2 + a // 2 % 2 + b % 2 + b // 2 % 2 for a in range(4 * D_b) for b in range(4 * D_b))  # hcharge_b
assert all(psd(ccnt_b(c), lambda i, j: step_b(l, cst_b(c, i) % (4 * D_b), cst_b(c, i) // (4 * D_b), cst_b(c, j) % (4 * D_b), cst_b(c, j) // (4 * D_b))) for l in range(K_b) for c in range(ns_b))  # hchain_b

# G is the first of those forms, written on the window. Its mean is nonnegative.
@table(k_b + 1, Q_b, D_b, D_b)
def amp_b(k: Nat, w: Nat, a: Nat, b: Nat) -> Real:
    return ind(a, b) if k == 0 else sum(T_b(a, w % 4, c) * amp_b(k - 1, w // 4, c, b) for c in range(D_b))

@table(4 * D_b, 4 * D_b, 4 * D_b, 4 * D_b)
def first_b(c: Nat, d: Nat, a: Nat, b: Nat) -> Real:
    return out_b(0, 0, a, b, c, d) + out_b(0, 1, b, a, d, c)

@table(P2_b, 4 * D_b, 4 * D_b)
def Ghalf_b(i: Nat, c: Nat, d: Nat) -> Real:
    w = i // 4 % Q_b
    t = i // 4 // Q_b
    return sum(amp_b(k_b, w, a, b) * first_b(c, d, i % 4 + 4 * a, t + 4 * b) for a in range(D_b) for b in range(D_b))

def G_b(i: Nat, j: Nat) -> Real:
    w = j // 4 % Q_b
    t = j // 4 // Q_b
    return sum(amp_b(k_b, w, a, b) * Ghalf_b(i, j % 4 + 4 * a, t + 4 * b) for a in range(D_b) for b in range(D_b))

@table(P2_b, cnt(n_b + 2, k_b + 2))
def Gtable_b(i: Nat, t: Nat) -> Real:
    return G_b(i, st(pc(i), t)) if t < cnt(n_b + 2, pc(i)) else 0

# The operators A from n sites to n + 2 sites, the multipliers of translation invariance, and the operators C.
def Araw_bdata(c: Nat, i: Nat) -> Nat: ...
def Araw_blayout(s: Nat, i: Nat) -> Nat: ...
Araw_bro = n_b + 2
Araw_bco = n_b
Araw_brh = 2 ** (Araw_bro // 2)
Araw_bch = 2 ** (Araw_bco // 2)

@table(2 ** Araw_bro)
def Araw_bwidth(i: Nat) -> Nat:
    return 0 if pc(i) < 1 else cnt(Araw_bco, pc(i) - 1)

@table(R_b, 2 ** Araw_bro, cnt(Araw_bco, Araw_bco // 2))
def Araw_b0(c: Nat, i: Nat, t: Nat) -> Nat:
    j = st(pc(i) - 1, t)
    return zero if Araw_bwidth(i) <= t else sum(times(cg(Araw_bro, i, s), times(cg(Araw_bco, j, s), Araw_bdata(c, Araw_blayout(s, 0) + Araw_blayout(s, 1) * multiplet(Araw_bro, i, s) + multiplet(Araw_bco, j, s)))) for s in range(Araw_bco // 2 + 1)) - Araw_bco // 2 * zero

@table(R_b, 2 ** Araw_bro, cnt(Araw_bco, Araw_bco // 2))
def Araw_b1(c: Nat, i: Nat, t: Nat) -> Nat:
    h = i % Araw_brh
    terms = 0 if Araw_bwidth(i) <= t else cnt(Araw_bro // 2, pc(h))
    return zero + sum(times(half(Araw_bro // 2, h, u), Araw_b0(c, i - h + st(pc(h), u), t)) for u in range(terms)) - terms * zero

@table(R_b, 2 ** Araw_bro, cnt(Araw_bco, Araw_bco // 2))
def Araw_b2(c: Nat, i: Nat, t: Nat) -> Nat:
    h = i // Araw_brh
    rest = i % Araw_brh
    terms = 0 if Araw_bwidth(i) <= t else cnt((Araw_bro + 1) // 2, pc(h))
    return zero + sum(times(half((Araw_bro + 1) // 2, h, u), Araw_b1(c, rest + Araw_brh * st(pc(h), u), t)) for u in range(terms)) - terms * zero

@table(R_b, 2 ** Araw_bro, cnt(Araw_bco, Araw_bco // 2))
def Araw_b3(c: Nat, i: Nat, t: Nat) -> Nat:
    j = st(pc(i) - 1, t)
    h = j % Araw_bch
    terms = 0 if Araw_bwidth(i) <= t else cnt(Araw_bco // 2, pc(h))
    return zero + sum(times(half(Araw_bco // 2, h, u), Araw_b2(c, i, pos(j - h + st(pc(h), u)))) for u in range(terms)) - terms * zero

@table(R_b, 2 ** Araw_bro, cnt(Araw_bco, Araw_bco // 2))
def Araw_b4(c: Nat, i: Nat, t: Nat) -> Nat:
    h = st(pc(i) - 1, t) // Araw_bch
    rest = st(pc(i) - 1, t) % Araw_bch
    terms = 0 if Araw_bwidth(i) <= t else cnt((Araw_bco + 1) // 2, pc(h))
    return zero + sum(times(half((Araw_bco + 1) // 2, h, u), Araw_b3(c, i, pos(rest + Araw_bch * st(pc(h), u)))) for u in range(terms)) - terms * zero

def Araw_b(c: Nat, i: Nat, j: Nat) -> Nat:
    return Araw_b4(c, i, pos(j)) if pc(i) == pc(j) + 1 else zero

def Traw_bdata(c: Nat, i: Nat) -> Nat: ...
def Traw_blayout(s: Nat, i: Nat) -> Nat: ...
Traw_bro = n_b + 1
Traw_bco = n_b + 1
Traw_brh = 2 ** (Traw_bro // 2)
Traw_bch = 2 ** (Traw_bco // 2)

@table(2 ** Traw_bro)
def Traw_bwidth(i: Nat) -> Nat:
    return 0 if pc(i) < 0 else cnt(Traw_bco, pc(i) - 0)

@table(nc_b, 2 ** Traw_bro, cnt(Traw_bco, Traw_bco // 2))
def Traw_b0(c: Nat, i: Nat, t: Nat) -> Nat:
    j = st(pc(i) - 0, t)
    return zero if Traw_bwidth(i) <= t else sum(times(cg(Traw_bro, i, s), times(cg(Traw_bco, j, s), Traw_bdata(c, Traw_blayout(s, 0) + Traw_blayout(s, 1) * multiplet(Traw_bro, i, s) + multiplet(Traw_bco, j, s)))) for s in range(Traw_bco // 2 + 1)) - Traw_bco // 2 * zero

@table(nc_b, 2 ** Traw_bro, cnt(Traw_bco, Traw_bco // 2))
def Traw_b1(c: Nat, i: Nat, t: Nat) -> Nat:
    h = i % Traw_brh
    terms = 0 if Traw_bwidth(i) <= t else cnt(Traw_bro // 2, pc(h))
    return zero + sum(times(half(Traw_bro // 2, h, u), Traw_b0(c, i - h + st(pc(h), u), t)) for u in range(terms)) - terms * zero

@table(nc_b, 2 ** Traw_bro, cnt(Traw_bco, Traw_bco // 2))
def Traw_b2(c: Nat, i: Nat, t: Nat) -> Nat:
    h = i // Traw_brh
    rest = i % Traw_brh
    terms = 0 if Traw_bwidth(i) <= t else cnt((Traw_bro + 1) // 2, pc(h))
    return zero + sum(times(half((Traw_bro + 1) // 2, h, u), Traw_b1(c, rest + Traw_brh * st(pc(h), u), t)) for u in range(terms)) - terms * zero

@table(nc_b, 2 ** Traw_bro, cnt(Traw_bco, Traw_bco // 2))
def Traw_b3(c: Nat, i: Nat, t: Nat) -> Nat:
    j = st(pc(i) - 0, t)
    h = j % Traw_bch
    terms = 0 if Traw_bwidth(i) <= t else cnt(Traw_bco // 2, pc(h))
    return zero + sum(times(half(Traw_bco // 2, h, u), Traw_b2(c, i, pos(j - h + st(pc(h), u)))) for u in range(terms)) - terms * zero

@table(nc_b, 2 ** Traw_bro, cnt(Traw_bco, Traw_bco // 2))
def Traw_b4(c: Nat, i: Nat, t: Nat) -> Nat:
    h = st(pc(i) - 0, t) // Traw_bch
    rest = st(pc(i) - 0, t) % Traw_bch
    terms = 0 if Traw_bwidth(i) <= t else cnt((Traw_bco + 1) // 2, pc(h))
    return zero + sum(times(half((Traw_bco + 1) // 2, h, u), Traw_b3(c, i, pos(rest + Traw_bch * st(pc(h), u)))) for u in range(terms)) - terms * zero

def Traw_b(c: Nat, i: Nat, j: Nat) -> Nat:
    return Traw_b4(c, i, pos(j)) if pc(i) == pc(j) + 0 else zero

def Craw_bdata(c: Nat, i: Nat) -> Nat: ...
def Craw_blayout(s: Nat, i: Nat) -> Nat: ...
Craw_bro = n_b
Craw_bco = n_b
Craw_brh = 2 ** (Craw_bro // 2)
Craw_bch = 2 ** (Craw_bco // 2)

@table(2 ** Craw_bro)
def Craw_bwidth(i: Nat) -> Nat:
    return 0 if pc(i) < 0 else cnt(Craw_bco, pc(i) - 0)

@table(nc_b, 2 ** Craw_bro, cnt(Craw_bco, Craw_bco // 2))
def Craw_b0(c: Nat, i: Nat, t: Nat) -> Nat:
    j = st(pc(i) - 0, t)
    return zero if Craw_bwidth(i) <= t else sum(times(cg(Craw_bro, i, s), times(cg(Craw_bco, j, s), Craw_bdata(c, Craw_blayout(s, 0) + Craw_blayout(s, 1) * multiplet(Craw_bro, i, s) + multiplet(Craw_bco, j, s)))) for s in range(Craw_bco // 2 + 1)) - Craw_bco // 2 * zero

@table(nc_b, 2 ** Craw_bro, cnt(Craw_bco, Craw_bco // 2))
def Craw_b1(c: Nat, i: Nat, t: Nat) -> Nat:
    h = i % Craw_brh
    terms = 0 if Craw_bwidth(i) <= t else cnt(Craw_bro // 2, pc(h))
    return zero + sum(times(half(Craw_bro // 2, h, u), Craw_b0(c, i - h + st(pc(h), u), t)) for u in range(terms)) - terms * zero

@table(nc_b, 2 ** Craw_bro, cnt(Craw_bco, Craw_bco // 2))
def Craw_b2(c: Nat, i: Nat, t: Nat) -> Nat:
    h = i // Craw_brh
    rest = i % Craw_brh
    terms = 0 if Craw_bwidth(i) <= t else cnt((Craw_bro + 1) // 2, pc(h))
    return zero + sum(times(half((Craw_bro + 1) // 2, h, u), Craw_b1(c, rest + Craw_brh * st(pc(h), u), t)) for u in range(terms)) - terms * zero

@table(nc_b, 2 ** Craw_bro, cnt(Craw_bco, Craw_bco // 2))
def Craw_b3(c: Nat, i: Nat, t: Nat) -> Nat:
    j = st(pc(i) - 0, t)
    h = j % Craw_bch
    terms = 0 if Craw_bwidth(i) <= t else cnt(Craw_bco // 2, pc(h))
    return zero + sum(times(half(Craw_bco // 2, h, u), Craw_b2(c, i, pos(j - h + st(pc(h), u)))) for u in range(terms)) - terms * zero

@table(nc_b, 2 ** Craw_bro, cnt(Craw_bco, Craw_bco // 2))
def Craw_b4(c: Nat, i: Nat, t: Nat) -> Nat:
    h = st(pc(i) - 0, t) // Craw_bch
    rest = st(pc(i) - 0, t) % Craw_bch
    terms = 0 if Craw_bwidth(i) <= t else cnt((Craw_bco + 1) // 2, pc(h))
    return zero + sum(times(half((Craw_bco + 1) // 2, h, u), Craw_b3(c, i, pos(rest + Craw_bch * st(pc(h), u)))) for u in range(terms)) - terms * zero

def Craw_b(c: Nat, i: Nat, j: Nat) -> Nat:
    return Craw_b4(c, i, pos(j)) if pc(i) == pc(j) + 0 else zero

def unit_b(r: Nat) -> Real: ...
def coarse_b(r: Nat) -> Nat: ...
def coef_b(c: Nat, i: Nat) -> Real: ...

# A(r) has the entries (Aint - 2^25) unit(r), so that its products can be summed in whole numbers.
@table(R_b, P_b, P2_b)
def Aint_b(r: Nat, i: Nat, u: Nat) -> Nat:
    return (Araw_b(r, u, i) + 33554432 * coarse_b(r) + coarse_b(r) // 2 - zero) // coarse_b(r)

def piece_b(r: Nat, f: Nat, p: Nat, i: Nat, u: Nat) -> Nat:
    return Aint_b(r, i, p + 4 * u) if f == 0 else Aint_b(r, i, u + P_b * p) if f == 1 else sum(Aint_b(r, i, mv(f - 2, x, p + 4 * u)) for x in range(n_b))

def offset_b(f: Nat) -> Nat:
    return 33554432 if f < 2 else n_b * 33554432

def sector_b(p: Nat, i: Nat) -> Nat:
    return min(pc(i) + 1 - pc(p), n_b)

assert all(pc(u) == sector_b(p, i) or piece_b(r, f, p, i, u) == offset_b(f) for i in range(P_b) for r in range(R_b) for f in range(4) for p in range(4) for u in range(P_b))  # hpiece_b

@table(16 * R_b * P_b, cnt(n_b, k_b + 1))
def X_b(z: Nat, t: Nat) -> Nat:
    c = sector_b(z // 4 % 4, z // 4 // 4 // R_b)
    return piece_b(z // 4 // 4 % R_b, z % 4, z // 4 % 4, z // 4 // 4 // R_b, st(c, t)) if t < cnt(n_b, c) else 0

@table(16 * R_b * P_b, n_b + 1)
def Xsum_b(z: Nat, c: Nat) -> Nat:
    return sum(X_b(z, t) for t in range(cnt(n_b, c)))

def dot_b(y: Nat, z: Nat, c: Nat) -> Nat:
    return sum(X_b(y, t) * X_b(z, t) for t in range(cnt(n_b, c)))

def row_b(r: Nat, f: Nat, w: Nat) -> Nat:
    return f + 4 * (3 - w % 4 + 4 * (r + R_b * (w // 4)))

@table(R_b, 2, n_b + 3, cnt(n_b + 2, k_b + 2))
def rows_b(r: Nat, f: Nat, c: Nat, t: Nat) -> Nat:
    return row_b(r, f, st(c, t))

@table(R_b, 2, P2_b, cnt(n_b + 2, k_b + 2))
def dots_b(r: Nat, f: Nat, w: Nat, t: Nat) -> Nat:
    return dot_b(row_b(r, f, w), rows_b(r, f, pc(w), t), min(pc(w) - 1, n_b)) if t <= pos(w) else 0

def cached_b(r: Nat, f: Nat, w: Nat, v: Nat, y: Nat, z: Nat, c: Nat) -> Nat:
    return dots_b(r, f, w, pos(v)) if f < 2 and pos(v) <= pos(w) and row_b(r, f, w) == y and rows_b(r, f, pc(w), pos(v)) == z and min(pc(w) - 1, n_b) == c else dot_b(y, z, c)

def product_b(r: Nat, f: Nat, w: Nat, v: Nat, y: Nat, z: Nat, c: Nat) -> Nat:
    return cached_b(r, f, w, v, y, z, c) if v <= w else cached_b(r, f, v, w, z, y, c)

def gram_b(r: Nat, f: Nat, g: Nat, p: Nat, q: Nat, i: Nat, j: Nat) -> Real:
    c = sector_b(p, i)
    y = f + 4 * (p + 4 * (r + R_b * i))
    z = g + 4 * (q + 4 * (r + R_b * j))
    return (real(product_b(r, f, 3 - p + 4 * i, 3 - q + 4 * j, y, z, c)) - real(offset_b(g) * Xsum_b(y, c)) + (real(cnt(n_b, c) * offset_b(f) * offset_b(g)) - real(offset_b(f) * Xsum_b(z, c)))) * unit_b(r) * unit_b(r) if sector_b(q, j) == c else 0

# Minus A†A.
@table(R_b, P_b, P_b)
def N_b(r: Nat, j: Nat, i: Nat) -> Real:
    return -sum(gram_b(r, 0, 0, p, p, i, j) for p in range(4))

def drift_b(kind: Nat, c: Nat, i: Nat, j: Nat) -> Real:
    return N_b(c, j, i) if kind == 0 else (real(Craw_b(c, i, j)) - real(Craw_b(c, j, i))) * coef_b(c, 7)

# H times -A†A (kind 0) or times C (kind 1): the terms inside the n sites, and then all terms.
def Hinner_b(kind: Nat, c: Nat, i: Nat, j: Nat) -> Real:
    same = Jdiag * drift_b(kind, c, i, j)
    return sum(drift_b(kind, c, mv(0, x, i), j) / 2 + Jhalf * drift_b(kind, c, mv(1, x, i), j) - same for x in range(2 * k_b))

@table(R_b + nc_b, P_b, cnt(n_b, k_b + 1))
def Hcache_b(z: Nat, j: Nat, t: Nat) -> Real:
    return Hinner_b(0 if z < R_b else 1, z if z < R_b else z - R_b, st(pc(j), t) % P_b, j)

def Hcached_b(kind: Nat, c: Nat, i: Nat, j: Nat) -> Real:
    z = kind * R_b + c
    return Hcache_b(z, j, pos(i)) if (0 if z < R_b else 1) == kind and (z if z < R_b else z - R_b) == c and st(pc(j), pos(i)) % P_b == i else Hinner_b(kind, c, i, j)

def Hdrift_b(kind: Nat, c: Nat, i: Nat, j: Nat) -> Real:
    a = i % 4 + 4 * (i // 4 % 4)
    b = i % P_b // Q_b + 4 * (i // P_b)
    top = j // P_b
    return (sum(0 if link(a, j % 4 + 4 * q) == 0 else Hm(2, a, j % 4 + 4 * q) * drift_b(kind, c, q + 4 * (i // 4 // 4), j // 4) for q in range(4))
        + (Hcached_b(kind, c, i % P_b, j % P_b) if i // P_b == top else 0)
        + sum(0 if link(b, q + 4 * top) == 0 else Hm(2, b, q + 4 * top) * drift_b(kind, c, i % P_b % Q_b + Q_b * q, j % P_b) for q in range(4)))

# A†HA: the terms inside the n + 2 sites, and then all terms.
@table(R_b, P_b, P_b)
def AHAinner_b(r: Nat, i: Nat, j: Nat) -> Real:
    return sum(gram_b(r, 0, 2, p, p, i, j) for p in range(4)) / 2 + Jhalf * sum(gram_b(r, 0, 3, p, p, i, j) for p in range(4)) + Jdiag * n_b * N_b(r, j, i)

def AHA_b(r: Nat, i: Nat, j: Nat) -> Real:
    a = i // P_b
    b = j // P_b
    return (sum(0 if link(i % 4 + 4 * p, j % 4 + 4 * q) == 0 else Hm(2, i % 4 + 4 * p, j % 4 + 4 * q) * gram_b(r, 0, 0, p, q, i // 4, j // 4) for p in range(4) for q in range(4))
        + (AHAinner_b(r, i % P_b, j % P_b) if a == b else 0)
        + sum(0 if link(p + 4 * a, q + 4 * b) == 0 else Hm(2, p + 4 * a, q + 4 * b) * gram_b(r, 1, 1, p, q, i % P_b, j % P_b) for p in range(4) for q in range(4)))

# A†[H, A], summed over the operators A.
def optimal_b(i: Nat, j: Nat) -> Real:
    return sum(AHA_b(r, i, j) + Hdrift_b(0, r, i, j) for r in range(R_b))

@table(P2_b, cnt(n_b + 2, k_b + 2))
def Ktable_b(i: Nat, t: Nat) -> Real:
    return optimal_b(i, st(pc(i), t)) if t < cnt(n_b + 2, pc(i)) else 0

def shift_b(c: Nat, i: Nat, j: Nat) -> Real:
    return (real(Traw_b(c, i, j)) - real(zero)) * coef_b(c, 6)

# Inequality c, as an operator on the window. K and G are the entries of the two tables above.
def Z_b(c: Nat, i: Nat, j: Nat, K: Real, G: Real) -> Real:
    return (coef_b(c, 0) * (sign * (pairM(i % reach, j % reach) if i // reach == j // reach else 0))
        - (coef_b(c, 1) + 2 * mu * coef_b(c, 3)) * (sum(N_b(r, j % P_b, i % P_b) for r in range(R_b)) if i // P_b == j // P_b else 0)
        + coef_b(c, 2) * (Hm(1, i % 8, j % 8) if i // 8 == j // 8 else 0)
        - coef_b(c, 3) * K - coef_b(c, 4) * G - (coef_b(c, 5) + coef_b(c, 2) * mu) * ind(i, j) - Hdrift_b(1, c, i, j)
        + (shift_b(c, i % P1_b, j % P1_b) if i // P1_b == j // P1_b else 0) - (shift_b(c, i // 2, j // 2) if i % 2 == j % 2 else 0))

assert all(0 <= coef_b(c, 0) and 0 <= coef_b(c, 3) and 0 <= coef_b(c, 4) for c in range(nc_b))  # hsigns_b
assert all(psd(cnt(n_b + 2, z // nc_b), lambda a, b: Z_b(z % nc_b, st(z // nc_b, a), st(z // nc_b, b), Ktable_b(st(z // nc_b, a), b), Gtable_b(st(z // nc_b, a), b))) for z in range(nc_b * (n_b + 3)))  # hwindow_b

# What is left of the constant of inequality c if the correlation is below the bound.
def excess_b(c: Nat) -> Real:
    return coef_b(c, 5) - eta * (1 + R_b * coef_b(c, 3)) - coef_b(c, 0) * bound

# ---------------------------------------------------------------- Suppose that the correlation were below the bound.
assert between + 2 <= n_a + 2 and 2 < nc_a and 1 < nc_b  # hsizes
# The small window encloses the energy,
assert coef_b(0, 0) == 0 and coef_b(0, 1) == 0 and coef_b(0, 2) == 1 and coef_b(0, 3) == 0 and edge(0) <= excess_b(0)  # hlower
assert coef_b(1, 0) == 0 and coef_b(1, 1) == 0 and coef_b(1, 2) < 0 and 0 <= edge(1) and coef_b(1, 2) * edge(1) <= excess_b(1)  # hupper
# the large window encloses <A†A>,
assert coef_a(0, 1) == 1 and all(2 * coef_a(0, 3) * edge(i) < 1 and weight(0) + edge(i) * (coef_a(0, 2) - 2 * coef_a(0, 3) * weight(0)) <= excess_a(0) for i in range(2))  # hlight
assert coef_a(1, 1) == -1 and all(-1 < 2 * coef_a(1, 3) * edge(i) and edge(i) * (coef_a(1, 2) - 2 * coef_a(1, 3) * weight(1)) - weight(1) <= excess_a(1) for i in range(2))  # hheavy
# and the main inequality fails at all four corners.
assert coef_a(2, 1) == 0 and all(edge(i) * (coef_a(2, 2) - 2 * coef_a(2, 3) * weight(j)) < excess_a(2) for i in range(2) for j in range(2))  # hmain
```

The certificate's arrays, by value or by size: pc: 16384; pos: 16384; st: 15 × 3432; cnt: 15 × 15; half: 8 × 128 × 35; cg: 15 × 16384 × 8; multiplet: 15 × 16384 × 8; cpos_a: 1024; ccnt_a = [4, 32, 112, 224, 280, 224, 112, 32, 4]; cst_a: 9 × 280; T_a: 8 × 4 × 8; charge_a = [1, 1, 0, 1, 2, 0, 1, 2]; csec_a: 1024; ystart_a = [0, 210, 876, 1086, 1096]; ydata_a: 163 × 1096; ypos_a: 2 × 256; ywidth_a: 2 × 256; ypartner_a: 2 × 256 × 80; yterms_a: 2 × 256 × 4; yindex_a: 2 × 256 × 4 × 12; yfactor_a: 2 × 256 × 4 × 12; coarse_a = [15297]; unit_a = [8.497224982894704e-08]; size_a = [5, 1, 3, 8, 163, 9, 80, 4, 2]; coef_a: 3 × 8; Araw_adata: 1 × 742900; Araw_alayout = [[0, 132], [56628, 297], [353925, 275], [629200, 154], [727298, 54], [742040, 11], [742887, 1]]; Traw_adata: 3 × 742900; Traw_alayout = [[0, 429], [184041, 572], [511225, 429], [695266, 208], [738530, 65], [742755, 12], [742899, 1]]; Craw_adata: 3 × 208012; Craw_alayout = [[0, 132], [17424, 297], [105633, 275], [181258, 154], [204974, 54], [207890, 11], [208011, 1]]; cpos_b: 400; ccnt_b = [1, 10, 41, 90, 116, 90, 41, 10, 1]; cst_b: 9 × 116; T_b: 5 × 4 × 5; charge_b = [1, 1, 0, 1, 2]; csec_b: 400; ystart_b = [0, 55, 191, 219, 220]; ydata_b: 56 × 220; ypos_b: 2 × 100; ywidth_b: 2 × 100; ypartner_b: 2 × 100 × 34; yterms_b: 2 × 100 × 4; yindex_b: 2 × 100 × 4 × 4; yfactor_b: 2 × 100 × 4 × 4; coarse_b = [20362, 25661]; unit_b = [1.9868207380238125e-08, 2.14720247660793e-08]; size_b = [2, 2, 2, 5, 56, 9, 34, 4, 2]; coef_b: 2 × 8; Araw_bdata: 2 × 429; Araw_blayout = [[0, 5], [70, 9], [322, 5], [422, 1]]; Traw_bdata: 2 × 429; Traw_blayout = [[0, 14], [196, 14], [392, 6], [428, 1]]; Craw_bdata: 2 × 132; Craw_blayout = [[0, 5], [25, 9], [106, 5], [131, 1]]; centre = -0.4085050289924849; edge = [-0.0001804274838753797, 0.00041141342002512206]; weight = [2.6703292995241483, 2.6755967696215364].

## Proof

Comments that start with `-->` or `/->` are Lean's own output: what is new in the first goal and its hypotheses before the next tactic, apart from very long entries. In them, … is a subterm that hasn't changed since that goal or hypothesis was last shown.

```lean
/-! # Quadratic forms on words of spins -/
set_option maxSynthPendingDepth 3
namespace Boot
open Finset
noncomputable section

abbrev W := List (Fin 2)
abbrev V := W → ℝ
abbrev F := V →ₗ[ℝ] V →ₗ[ℝ] ℝ

def words (n : ℕ) : Finset W := (List.finite_length_eq (Fin 2) n).toFinset

@[simp] lemma mem_words {n : ℕ} {w : W} : w ∈ words n ↔ w.length = n := by simp [words]

@[simp] lemma words_zero : words 0 = {[]} := by ext; simp

lemma sum_words_one {M : Type} [AddCommMonoid M] (f : W → M) : ∑ w ∈ words 1, f w = ∑ a, f [a] := by
  have : words 1 = univ.image (fun a => [a]) := by
    ext w; /-> w : W  ⊢ w ∈ words 1 ↔ w ∈ image (fun a => [a]) univ -/ simp only [mem_words, List.length_eq_one_iff, mem_image, mem_univ, true_and, eq_comm (a := w)]
  rw [this, sum_image (by intro a _ b _ h; /-> a : Fin 2;  a✝¹ : a ∈ ↑univ;  b : Fin 2;  a✝ : b ∈ ↑univ;  h : (fun a => [a]) a = (fun a => [a]) b  ⊢ a = b -/ simpa using h)]

lemma split2 {a b : ℕ} {w : W} (h : w.length = a + b) :
    ∃ x y : W, x.length = a ∧ y.length = b ∧ w = x ++ y :=
  ⟨w.take a, w.drop a, by simp [h], by simp [h], by simp⟩

lemma sum_words_add {M : Type} [AddCommMonoid M] (a b : ℕ) (f : W → M) :
    ∑ w ∈ words (a + b), f w = ∑ x ∈ words a, ∑ y ∈ words b, f (x ++ y) := by
  rw [← sum_product']
  --> ⊢ ∑ w ∈ words (a + b), f w = ∑ x ∈ words a ×ˢ words b, f (x.1 ++ x.2)
  symm
  --> ⊢ ∑ x ∈ words a ×ˢ words b, f (x.1 ++ x.2) = ∑ w ∈ words (a + b), f w
  refine sum_bij (fun p _ => p.1 ++ p.2) ?_ ?_ ?_ (fun _ _ => rfl)
  --> ⊢ ∀ a_1 ∈ words a ×ˢ words b, a_1.1 ++ a_1.2 ∈ words (a + b)
  · intro p hp; simp at hp; /-> p : W × W;  hp : List.length p.1 = a ∧ List.length p.2 = b  ⊢ p.1 ++ p.2 ∈ words (a + b) -/ simp [hp]
  --> ⊢ ∀ a₁ ∈ words a ×ˢ words b, ∀ a₂ ∈ words a ×ˢ words b, a₁.1 ++ a₁.2 = a₂.1 ++ a₂.2 → a₁ = a₂
  · intro p hp q hq h; simp at hp hq
    --> p q : W × W;  h : p.1 ++ p.2 = q.1 ++ q.2;  hp : List.length p.1 = a ∧ List.length p.2 = b
    --> hq : List.length q.1 = a ∧ List.length q.2 = b  ⊢ p = q
    have := List.append_inj h (by omega); /-> this : p.1 = q.1 ∧ p.2 = q.2 -/ exact Prod.ext this.1 this.2
  --> ⊢ ∀ b_1 ∈ words (a + b), ∃ a_2, ∃ (_ : a_2 ∈ words a ×ˢ words b), a_2.1 ++ a_2.2 = b_1
  · intro w hw
    --> w : W;  hw : w ∈ words (a + b)  ⊢ ∃ a_1, ∃ (_ : a_1 ∈ words a ×ˢ words b), a_1.1 ++ a_1.2 = w
    obtain ⟨x, y, hx, hy, rfl⟩ := split2 (mem_words.1 hw)
    --> x y : W;  hx : List.length x = a;  hy : List.length y = b;  hw : x ++ y ∈ words (a + b)
    --> ⊢ ∃ a_1, ∃ (_ : a_1 ∈ words a ×ˢ words b), a_1.1 ++ a_1.2 = x ++ y
    exact ⟨(x, y), by simp [hx, hy], rfl⟩

lemma wcongr {M : Type} [AddCommMonoid M] {n : ℕ} {f g : W → M} (h : ∀ w : W, w.length = n → f w = g w) :
    ∑ w ∈ words n, f w = ∑ w ∈ words n, g w := sum_congr rfl fun w hw => h w (mem_words.1 hw)

def pre (x : W) : V →ₗ[ℝ] V := LinearMap.funLeft ℝ ℝ (x ++ ·)
def post (y : W) : V →ₗ[ℝ] V := LinearMap.funLeft ℝ ℝ (· ++ y)
@[simp] lemma pre_apply (x φ m) : pre x φ m = φ (x ++ m) := rfl
@[simp] lemma post_apply (y φ m) : post y φ m = φ (m ++ y) := rfl
lemma pre_pre (x y φ) : pre y (pre x φ) = pre (x ++ y) φ := by ext; /-> ⊢ (pre y) ((pre x) φ) x✝ = (pre (x ++ y)) φ x✝ -/ simp
lemma post_post (x y φ) : post x (post y φ) = post (x ++ y) φ := by ext; /-> ⊢ (post x) ((post y) φ) x✝ = (post (x ++ y)) φ x✝ -/ simp
lemma pre_post (x y φ) : pre x (post y φ) = post y (pre x φ) := by ext; /-> ⊢ (pre x) ((post y) φ) x✝ = (post y) ((pre x) φ) x✝ -/ simp
@[simp] lemma pre_nil (φ) : pre [] φ = φ := rfl
@[simp] lemma post_nil (φ) : post [] φ = φ := by ext; /-> x✝ : W  ⊢ (post []) φ x✝ = φ x✝ -/ simp

def pull (f g : V →ₗ[ℝ] V) : F →ₗ[ℝ] F where
  toFun Q := Q.compl₁₂ f g
  map_add' _ _ := rfl
  map_smul' _ _ := rfl
@[simp] lemma pull_apply (f g Q φ χ) : pull f g Q φ χ = Q (f φ) (g χ) := rfl

/-- A form with `a` idle sites added on its left. -/
def lo (a : ℕ) : F →ₗ[ℝ] F := ∑ x ∈ words a, pull (pre x) (pre x)
/-- A form with `a` idle sites added on its right. -/
def hi (a : ℕ) : F →ₗ[ℝ] F := ∑ x ∈ words a, pull (post x) (post x)
def unit (u v : W) : F := (LinearMap.mul ℝ ℝ).compl₁₂ (LinearMap.proj u) (LinearMap.proj v)
def one (n : ℕ) : F := ∑ w ∈ words n, unit w w
@[simp] lemma unit_apply (u v φ χ) : unit u v φ χ = φ u * χ v := rfl
lemma lo_apply (a Q φ χ) : lo a Q φ χ = ∑ x ∈ words a, Q (pre x φ) (pre x χ) := by simp [lo]
lemma hi_apply (a Q φ χ) : hi a Q φ χ = ∑ x ∈ words a, Q (post x φ) (post x χ) := by simp [hi]
lemma one_apply (n φ χ) : one n φ χ = ∑ w ∈ words n, φ w * χ w := by simp [one]

@[simp] lemma lo_zero (Q) : lo 0 Q = Q := LinearMap.ext₂ fun _ _ => by simp [lo_apply]
@[simp] lemma hi_zero (Q) : hi 0 Q = Q := LinearMap.ext₂ fun _ _ => by simp [hi_apply]
lemma lo_lo (a b Q) : lo a (lo b Q) = lo (a + b) Q :=
  LinearMap.ext₂ fun _ _ => by simp only [lo_apply, sum_words_add, pre_pre]
lemma hi_hi (a b Q) : hi b (hi a Q) = hi (a + b) Q :=
  LinearMap.ext₂ fun _ _ => by simp only [hi_apply, sum_words_add, post_post]; /-> ⊢ ∑ x ∈ words b, ∑ x_1 ∈ words a, (Q ((post (x_1 ++ x)) x✝¹)) ((post (x_1 ++ x)) x✝) = ∑ x ∈ words a, ∑ y ∈ words b, (Q ((post (x ++ y)) x✝¹)) ((post (x ++ y)) x✝) -/ exact sum_comm
lemma hi_lo (a b Q) : hi b (lo a Q) = lo a (hi b Q) :=
  LinearMap.ext₂ fun _ _ => by simp only [hi_apply, lo_apply, pre_post]; /-> ⊢ ∑ x ∈ words b, ∑ x_1 ∈ words a, (Q ((post x) ((pre x_1) x✝¹))) ((post x) ((pre x_1) x✝)) = ∑ x ∈ words a, ∑ x_1 ∈ words b, (Q ((post x_1) ((pre x) x✝¹))) ((post x_1) ((pre x) x✝)) -/ exact sum_comm
lemma lo_one (a n) : lo a (one n) = one (a + n) :=
  LinearMap.ext₂ fun _ _ => by simp only [lo_apply, one_apply, sum_words_add, pre_apply]
lemma hi_one (a n) : hi a (one n) = one (n + a) :=
  LinearMap.ext₂ fun _ _ => by simp only [hi_apply, one_apply, sum_words_add, post_apply]; /-> ⊢ ∑ x ∈ words a, ∑ w ∈ words n, x✝¹ (w ++ x) * x✝ (w ++ x) = ∑ x ∈ words n, ∑ y ∈ words a, x✝¹ (x ++ y) * x✝ (x ++ y) -/ exact sum_comm

def Supp (n : ℕ) (φ : V) : Prop := ∀ w : W, w.length ≠ n → φ w = 0
def Pos (n : ℕ) (Q : F) : Prop := ∀ φ, Supp n φ → 0 ≤ Q φ φ
def Le (n : ℕ) (Q : F) (c : ℝ) : Prop := ∀ φ, Supp n φ → Q φ φ ≤ c * one n φ φ

lemma Supp.pre {m n : ℕ} {φ : V} {x : W} (h : Supp m φ) (e : m = x.length + n) : Supp n (pre x φ) :=
  fun w hw => h _ (by simp; /-> ⊢ ¬List.length x + List.length w = m -/ omega)
lemma Supp.post {m n : ℕ} {φ : V} {x : W} (h : Supp m φ) (e : m = n + x.length) : Supp n (post x φ) :=
  fun w hw => h _ (by simp; /-> ⊢ ¬List.length w + List.length x = m -/ omega)

lemma Le.hi {n Q c} (h : Le n Q c) (a : ℕ) : Le (n + a) (hi a Q) c := fun φ hφ => by
  --> ⊢ (((Boot.hi a) Q) φ) φ ≤ c * ((one (n + a)) φ) φ
  rw [← hi_one, hi_apply, hi_apply, mul_sum]
  --> ⊢ ∑ x ∈ words a, (Q ((post x) φ)) ((post x) φ) ≤ ∑ i ∈ words a, c * ((one n) ((post i) φ)) ((post i) φ)
  exact sum_le_sum fun x hx => h _ (hφ.post (by rw [mem_words.1 hx]))

def δ (u : W) : V := fun w => if w = u then 1 else 0

lemma Supp.expand {n φ} (h : Supp n φ) : ∑ u ∈ words n, φ u • δ u = φ := by
  ext w; simp [δ]; /-> w : W  ⊢ ¬List.length w = n → 0 = φ w -/ exact fun e => (h w e).symm

lemma Supp.left {n φ} (h : Supp n φ) (Q : F) (χ) : Q φ χ = ∑ u ∈ words n, φ u * Q (δ u) χ := by
  conv_lhs => rw [← h.expand]
  --> ⊢ (Q (∑ u ∈ words n, φ u • δ u)) χ = ∑ u ∈ words n, φ u * (Q (δ u)) χ
  simp
lemma Supp.right {n φ} (h : Supp n φ) (Q : F) (χ) : Q χ φ = ∑ u ∈ words n, φ u * Q χ (δ u) :=
  h.left Q.flip χ

lemma exists_le (n : ℕ) (Q : F) : ∃ c, 0 ≤ c ∧ Le n Q c := by
  refine ⟨∑ u ∈ words n, ∑ v ∈ words n, |Q (δ u) (δ v)|, by positivity, fun φ h => ?_⟩
  --> φ : V;  h : Supp n φ  ⊢ (Q φ) φ ≤ (∑ u ∈ words n, ∑ v ∈ words n, |(Q (δ u)) (δ v)|) * ((one n) φ) φ
  rw [h.left, sum_mul]
  --> ⊢ ∑ u ∈ words n, φ u * (Q (δ u)) φ ≤ ∑ i ∈ words n, (∑ v ∈ words n, |(Q (δ i)) (δ v)|) * ((one n) φ) φ
  refine sum_le_sum fun u hu => ?_
  --> u : W;  hu : u ∈ words n  ⊢ φ u * (Q (δ u)) φ ≤ (∑ v ∈ words n, |(Q (δ u)) (δ v)|) * ((one n) φ) φ
  rw [h.right, sum_mul, mul_sum]
  --> ⊢ ∑ i ∈ words n, φ u * (φ i * (Q (δ u)) (δ i)) ≤ ∑ i ∈ words n, |(Q (δ u)) (δ i)| * ((one n) φ) φ
  refine sum_le_sum fun v hv => ?_
  --> v : W;  hv : v ∈ words n  ⊢ φ u * (φ v * (Q (δ u)) (δ v)) ≤ |(Q (δ u)) (δ v)| * ((one n) φ) φ
  have b : ∀ u ∈ words n, φ u * φ u ≤ one n φ φ := fun u hu => by
    --> hu✝ : u✝ ∈ words n  ⊢ φ u * φ u ≤ ((one n) φ) φ
    rw [one_apply]; /-> ⊢ φ u * φ u ≤ ∑ w ∈ words n, φ w * φ w -/ exact single_le_sum (f := fun u => φ u * φ u) (fun _ _ => mul_self_nonneg _) hu
  have : |φ u * φ v| ≤ one n φ φ := by
    rw [abs_le]; /-> ⊢ -((one n) φ) φ ≤ φ u * φ v ∧ φ u * φ v ≤ ((one n) φ) φ -/ constructor <;> nlinarith [b u hu, b v hv, sq_nonneg (φ u + φ v), sq_nonneg (φ u - φ v)]
  calc _ = Q (δ u) (δ v) * (φ u * φ v) := by ring
    _ ≤ _ := le_abs_self _
    _ ≤ _ := by rw [abs_mul]; /-> ⊢ |(Q (δ u)) (δ v)| * |φ u * φ v| ≤ |(Q (δ u)) (δ v)| * ((one n) φ) φ -/ gcongr

/-- The number of down spins. -/
def downs (w : W) : ℕ := (w.map Fin.val).sum
@[simp] lemma downs_nil : downs [] = 0 := rfl
@[simp] lemma downs_cons (a w) : downs (a :: w) = a + downs w := by simp [downs]
@[simp] lemma downs_append (x y) : downs (x ++ y) = downs x + downs y := by simp [downs]

/-- A translation-invariant state on up to `L` sites that is a mixture of states of definite magnetisation. -/
structure State (L : ℕ) where
  ω : ℕ → F →ₗ[ℝ] ℝ
  pos' : ∀ n Q, n ≤ L → (∀ c φ, Supp n φ → (∀ w, downs w ≠ c → φ w = 0) → 0 ≤ Q φ φ) → 0 ≤ ω n Q
  lo' : ∀ {m a} n Q, m = a + n → m ≤ L → ω m (lo a Q) = ω n Q
  hi' : ∀ {m a} n Q, m = n + a → m ≤ L → ω m (hi a Q) = ω n Q
  norm : ω 0 (one 0) = 1

variable {L : ℕ} (S : State L)

lemma State.pos {n Q} (hn : n ≤ L) (h : Pos n Q) : 0 ≤ S.ω n Q := S.pos' n Q hn fun _ φ a _ => h φ a
lemma State.one' {n} (hn : n ≤ L) : S.ω n (one n) = 1 := by
  rw [← S.norm, ← S.lo' (m := n) (a := n) 0 _ rfl hn, lo_one]; /-> ⊢ (S.ω n) (one n) = (S.ω n) (one (n + 0)) -/ rfl
lemma State.le {n Q c} (hn : n ≤ L) (h : Le n Q c) : S.ω n Q ≤ c := by
  have := S.pos (Q := c • one n - Q) hn fun φ a => by simpa using h φ a
  --> this : 0 ≤ (S.ω n) (c • one n - Q)
  simpa [S.one' hn] using this
lemma State.congr {n} {P Q : F} (hn : n ≤ L) (h : ∀ φ, Supp n φ → P φ φ = Q φ φ) : S.ω n P = S.ω n Q := by
  have a := S.pos (Q := P - Q) hn fun φ a => by simp [h φ a]
  --> a : 0 ≤ (S.ω n) (P - Q)
  have b := S.pos (Q := Q - P) hn fun φ a => by simp [h φ a]
  --> b : 0 ≤ (S.ω n) (Q - P)
  rw [map_sub] at a b; /-> a : 0 ≤ (S.ω n) P - (S.ω n) Q;  b : 0 ≤ (S.ω n) Q - (S.ω n) P -/ linarith

lemma bounded (n : ℕ) (Q : F) : ∃ c, ∀ L (S : State L), n ≤ L → |S.ω n Q| ≤ c := by
  obtain ⟨a, a0, ha⟩ := exists_le n Q
  --> a : ℝ;  a0 : 0 ≤ a;  ha : Le n Q a
  obtain ⟨b, b0, hb⟩ := exists_le n (-Q)
  --> b : ℝ;  b0 : 0 ≤ b;  hb : Le n (-Q) b
  refine ⟨a + b, fun L S h => abs_le.2 ?_⟩
  --> L : ℕ;  S : State L;  h : n ≤ L  ⊢ -(a + b) ≤ (S.ω n) Q ∧ (S.ω n) Q ≤ a + b
  have := S.le h hb; rw [map_neg] at this
  --> this : -(S.ω n) Q ≤ b
  constructor <;> linarith [S.le h ha]

/-- The sum of `l` translates of a form on three sites. -/
def H (q : F) (l : ℕ) : F := ∑ i ∈ range l, lo i (hi (l - 1 - i) q)

lemma H_add (q a b) : H q (a + b) = hi b (H q a) + lo a (H q b) := by
  simp only [H, sum_range_add, map_sum, hi_lo, hi_hi, lo_lo]
  --> ⊢ ∑ i ∈ range a, (lo i) ((hi (a + b - 1 - i)) q) + ∑ x ∈ range b, (lo (a + x)) ((hi (a + b - 1 - (a + x))) q) = ∑ x ∈ range a, (lo x) ((hi (a - 1 - x + b)) q) + ∑ x ∈ range b, (lo (a + x)) ((hi (b - 1 - x)) q)
  congr 1 <;> refine sum_congr rfl fun i h => ?_ <;> have := mem_range.1 h
  --> i : ℕ;  h : i ∈ range a;  this : i < a
  --> ⊢ (lo i) ((hi (a + b - 1 - i)) q) = (lo i) ((hi (a - 1 - i + b)) q)
  · rw [show a + b - 1 - i = a - 1 - i + b by omega]
  --> i : ℕ;  h : i ∈ range b;  this : i < b
  --> ⊢ (lo (a + i)) ((hi (a + b - 1 - (a + i))) q) = (lo (a + i)) ((hi (b - 1 - i)) q)
  · rw [show a + b - 1 - (a + i) = b - 1 - i by omega]

lemma H_shift (q : F) (e : ℝ) (l : ℕ) : H (q - e • one 3) l = H q l - (l * e) • one (l + 2) := by
  simp only [H, map_sub, map_smul, sum_sub_distrib, hi_one, lo_one]
  --> ⊢ ∑ x ∈ range l, (lo x) ((hi (l - 1 - x)) q) - ∑ x ∈ range l, e • one (x + (3 + (l - 1 - x))) = ∑ x ∈ range l, (lo x) ((hi (l - 1 - x)) q) - (↑l * e) • one (l + 2)
  congr 1
  --> ⊢ ∑ x ∈ range l, e • one (x + (3 + (l - 1 - x))) = (↑l * e) • one (l + 2)
  rw [sum_congr rfl (g := fun _ => e • one (l + 2)), sum_const, card_range, mul_smul, Nat.cast_smul_eq_nsmul]
  --> ⊢ ∀ x ∈ range l, e • one (x + (3 + (l - 1 - x))) = e • one (l + 2)
  intro i h; have := mem_range.1 h
  --> i : ℕ;  h : i ∈ range l;  this : i < l  ⊢ e • one (i + (3 + (l - 1 - i))) = e • one (l + 2)
  rw [show i + (3 + (l - 1 - i)) = l + 2 by omega]

lemma State.H' {l} (q) (h : l + 2 ≤ L) : S.ω (l + 2) (H q l) = l * S.ω 3 q := by
  rw [H, map_sum, sum_congr rfl (g := fun _ => S.ω 3 q)]; /-> ⊢ ∑ x ∈ range l, (S.ω 3) q = ↑l * (S.ω 3) q -/ simp
  --> ⊢ ∀ x ∈ range l, (S.ω (l + 2)) ((lo x) ((hi (l - 1 - x)) q)) = (S.ω 3) q
  intro i h; have := mem_range.1 h
  --> i : ℕ;  h : i ∈ range l;  this : i < l  ⊢ (S.ω (l + 2)) ((lo i) ((hi (l - 1 - i)) q)) = (S.ω 3) q
  rw [S.lo' (l + 2 - i), S.hi' 3] <;> omega

/-! # The ground-state conditions -/

/-- Applies the matrix `k`, from `n` sites to `s` sites, after the first `a` sites. -/
def app (a n s : ℕ) (k : W → W → ℝ) : V →ₗ[ℝ] V where
  toFun φ w := if a + s ≤ w.length then
    ∑ m ∈ words n, k ((w.drop a).take s) m * φ (w.take a ++ (m ++ (w.drop a).drop s)) else 0
  map_add' φ χ := by ext w; /-> w : W  ⊢ (long) -/ by_cases h : a + s ≤ w.length <;> simp [h, mul_add, sum_add_distrib]
  map_smul' c φ := by ext w; /-> w : W  ⊢ (if a + s ≤ List.length w then ∑ m ∈ words n, k (List.take s (List.drop a w)) m * (c • φ) (List.take a w ++ (m ++ List.drop s (List.drop a w))) else 0) = ((RingHom.id ℝ) c • fun w => if a + s ≤ List.length w then ∑ m ∈ words n, k (List.take s (List.drop a w)) m * φ (List.take a w ++ (m ++ List.drop s (List.drop a w))) else 0) w -/ by_cases h : a + s ≤ w.length <;> simp [h, mul_sum, mul_left_comm]

lemma app_eval {a n s k φ} {x u : W} (y : W) (hx : x.length = a) (hu : u.length = s) :
    app a n s k φ (x ++ (u ++ y)) = ∑ m ∈ words n, k u m * φ (x ++ (m ++ y)) := by
  subst hx hu; /-> ⊢ (app (List.length x) n (List.length u) k) φ (x ++ (u ++ y)) = ∑ m ∈ words n, k u m * φ (x ++ (m ++ y)) -/ simp [app]

lemma app_short {a n s k φ} {w : W} (h : w.length < a + s) : app a n s k φ w = 0 := by
  simp [app, not_le.2 h]

lemma cases3 (a s : ℕ) (w : W) :
    w.length < a + s ∨ ∃ x u y : W, x.length = a ∧ u.length = s ∧ w = x ++ (u ++ y) := by
  refine (lt_or_ge _ _).imp id fun h => ?_
  --> h : a + s ≤ List.length w  ⊢ ∃ x u y, List.length x = a ∧ List.length u = s ∧ w = x ++ (u ++ y)
  obtain ⟨x, z, hx, hz, e⟩ := split2 (a := a) (b := s + (w.length - a - s)) (w := w) (by omega)
  --> x z : W;  hx : List.length x = a;  hz : List.length z = s + (List.length w - a - s);  e : w = x ++ z
  obtain ⟨u, y, hu, -, rfl⟩ := split2 hz
  --> u y : W;  hu : List.length u = s;  hz : List.length (u ++ y) = s + (List.length w - a - s)
  --> e : w = x ++ (u ++ y)
  exact ⟨x, u, y, hx, hu, e⟩

lemma Supp.app {p q a n s k φ} (h : Supp p φ) (e : p + s = q + n) : Supp q (app a n s k φ) := by
  intro w hw
  --> w : W;  hw : List.length w ≠ q  ⊢ (Boot.app a n s k) φ w = 0
  obtain l | ⟨x, u, y, hx, hu, rfl⟩ := cases3 a s w
  --> l : List.length w < a + s
  · exact app_short l
  --> x u y : W;  hx : List.length x = a;  hu : List.length u = s;  hw : List.length (x ++ (u ++ y)) ≠ q
  --> ⊢ (Boot.app a n s k) φ (x ++ (u ++ y)) = 0
  · rw [app_eval y hx hu]
    --> ⊢ ∑ m ∈ words n, k u m * φ (x ++ (m ++ y)) = 0
    refine sum_eq_zero fun m hm => ?_
    --> m : W;  hm : m ∈ words n
    rw [h, mul_zero]; simp at hm hw ⊢; /-> hm : List.length m = n;  hw : ¬List.length x + (List.length u + List.length y) = q  ⊢ ¬List.length x + (List.length m + List.length y) = p -/ omega

lemma pre_app {l a n s k φ} {z : W} (hz : z.length = l) :
    pre z (app (l + a) n s k φ) = app a n s k (pre z φ) := by
  ext w
  --> w : W  ⊢ (pre z) ((app (l + a) n s k) φ) w = (app a n s k) ((pre z) φ) w
  obtain h | ⟨x, u, y, hx, hu, rfl⟩ := cases3 a s w
  --> h : List.length w < a + s
  · rw [app_short h, pre_apply, app_short]; simp; /-> ⊢ List.length z + List.length w < l + a + s -/ omega
  --> x u y : W;  hx : List.length x = a;  hu : List.length u = s
  --> ⊢ (pre z) ((app (l + a) n s k) φ) (x ++ (u ++ y)) = (app a n s k) ((pre z) φ) (x ++ (u ++ y))
  · rw [app_eval y hx hu, pre_apply, ← List.append_assoc, app_eval y (by simp [*]) hu]; /-> ⊢ ∑ m ∈ words n, k u m * φ (z ++ x ++ (m ++ y)) = ∑ m ∈ words n, k u m * (pre z) φ (x ++ (m ++ y)) -/ simp

lemma post_app {p a n s k φ} {z : W} (h : Supp p φ) (e : a + n + z.length ≤ p) :
    post z (app a n s k φ) = app a n s k (post z φ) := by
  ext w
  --> w : W  ⊢ (post z) ((app a n s k) φ) w = (app a n s k) ((post z) φ) w
  obtain l | ⟨x, u, y, hx, hu, rfl⟩ := cases3 a s w
  --> l : List.length w < a + s
  · rw [app_short l, post_apply, h.app (q := p + s - n) (by omega)]; simp; /-> ⊢ ¬List.length w + List.length z = p + s - n -/ omega
  --> x u y : W;  hx : List.length x = a;  hu : List.length u = s
  --> ⊢ (post z) ((app a n s k) φ) (x ++ (u ++ y)) = (app a n s k) ((post z) φ) (x ++ (u ++ y))
  · simp only [post_apply, List.append_assoc, app_eval _ hx hu]

lemma pre_app' {a n s k φ} {x u : W} (hx : x.length = a) (hu : u.length = s) :
    pre (x ++ u) (app a n s k φ) = ∑ m ∈ words n, k u m • pre (x ++ m) φ := by
  ext y; /-> y : W  ⊢ (pre (x ++ u)) ((app a n s k) φ) y = (∑ m ∈ words n, k u m • (pre (x ++ m)) φ) y -/ simp [app_eval y hx hu]

lemma post_app' {a n s k φ} {u y : W} (h : Supp (a + n + y.length) φ) (hu : u.length = s) :
    post (u ++ y) (app a n s k φ) = ∑ m ∈ words n, k u m • post (m ++ y) φ := by
  ext x
  --> x : W  ⊢ (post (u ++ y)) ((app a n s k) φ) x = (∑ m ∈ words n, k u m • (post (m ++ y)) φ) x
  by_cases hx : x.length = a
  --> hx : List.length x = a
  · simp [app_eval y hx hu]
  --> hx : ¬List.length x = a
  · rw [post_apply, h.app (q := a + s + y.length) (by omega) _ (by simp; omega), Finset.sum_apply, sum_eq_zero]
    --> ⊢ ∀ x_1 ∈ words n, (k u x_1 • (post (x_1 ++ y)) φ) x = 0
    intro m hm; simp at hm ⊢; right; apply h; simp; /-> m : W;  hm : List.length m = n  ⊢ ¬List.length x + (List.length m + List.length y) = a + n + List.length y -/ omega

lemma kraus {ι : Type} [Fintype ι] {n} (sz : ι → ℕ) (k : ι → W → W → ℝ) (wt : ι → ℝ)
    (hk : ∀ m ∈ words n, ∀ m' ∈ words n,
      ∑ j, wt j * ∑ u ∈ words (sz j), k j u m * k j u m' = if m = m' then 1 else 0) (Q : F) (v : W → V) :
    ∑ j, wt j * ∑ u ∈ words (sz j), Q (∑ m ∈ words n, k j u m • v m) (∑ m ∈ words n, k j u m • v m) =
      ∑ m ∈ words n, Q (v m) (v m) := by
  trans ∑ m ∈ words n, ∑ m' ∈ words n, (∑ j, wt j * ∑ u ∈ words (sz j), k j u m * k j u m') * Q (v m') (v m)
  --> ⊢ … = ∑ m ∈ words n, ∑ m' ∈ words n, (∑ j, wt j * ∑ u ∈ words (sz j), k j u m * k j u m') * (Q (v m')) (v m)
  · simp only [map_sum, map_smul, LinearMap.sum_apply, LinearMap.smul_apply, smul_eq_mul, mul_sum, sum_mul]
    --> ⊢ ∑ x, ∑ x_1 ∈ words (sz x), ∑ x_2 ∈ words n, ∑ i ∈ words n, wt x * (k x x_1 x_2 * (k x x_1 i * (Q (v i)) (v x_2))) = ∑ x ∈ words n, ∑ x_1 ∈ words n, ∑ x_2, ∑ i ∈ words (sz x_2), wt x_2 * (k x_2 i x * k x_2 i x_1) * (Q (v x_1)) (v x)
    simp only [sum_comm (t := (univ : Finset ι))]
    --> ⊢ … = ∑ y, ∑ x ∈ words n, ∑ x_1 ∈ words n, ∑ i ∈ words (sz y), wt y * (k y i x * k y i x_1) * (Q (v x_1)) (v x)
    refine sum_congr rfl fun j _ => ?_
    --> j : ι;  x✝ : j ∈ univ
    --> ⊢ ∑ x ∈ words (sz j), ∑ x_1 ∈ words n, ∑ i ∈ words n, wt j * (k j x x_1 * (k j x i * (Q (v i)) (v x_1))) = ∑ x ∈ words n, ∑ x_1 ∈ words n, ∑ i ∈ words (sz j), wt j * (k j i x * k j i x_1) * (Q (v x_1)) (v x)
    rw [sum_comm]; refine sum_congr rfl fun m _ => ?_
    --> m : W;  x✝ : m ∈ words n
    --> ⊢ ∑ x ∈ words (sz j), ∑ i ∈ words n, wt j * (k j x m * (k j x i * (Q (v i)) (v m))) = ∑ x ∈ words n, ∑ i ∈ words (sz j), wt j * (k j i m * k j i x) * (Q (v x)) (v m)
    rw [sum_comm]; /-> ⊢ ∑ y ∈ words n, ∑ x ∈ words (sz j), wt j * (k j x m * (k j x y * (Q (v y)) (v m))) = … -/ exact sum_congr rfl fun _ _ => sum_congr rfl fun _ _ => by ring
  --> ⊢ ∑ m ∈ words n, ∑ m' ∈ words n, (∑ j, wt j * ∑ u ∈ words (sz j), k j u m * k j u m') * (Q (v m')) (v m) = ∑ m ∈ words n, (Q (v m)) (v m)
  · refine sum_congr rfl fun m hm => ?_
    --> m : W;  hm : m ∈ words n
    --> ⊢ ∑ m' ∈ words n, (∑ j, wt j * ∑ u ∈ words (sz j), k j u m * k j u m') * (Q (v m')) (v m) = (Q (v m)) (v m)
    rw [sum_congr rfl fun m' hm' => by rw [hk m hm m' hm']]; /-> ⊢ ∑ m' ∈ words n, (if m = m' then 1 else 0) * (Q (v m')) (v m) = (Q (v m)) (v m) -/ simp [mem_words.1 hm]

/-- The matrix `k† H k'` of all the terms that touch a window of `n` sites. -/
def sand (g : F) (n s : ℕ) (k k' : W → W → ℝ) : F := pull (app 2 n s k) (app 2 n s k') (H g (s + 2))

/-- A local operation, applied at `p` separate places, lowers the energy by at most a constant. -/
lemma channel {ι : Type} [Fintype ι] {n} (sz : ι → ℕ) (k : ι → W → W → ℝ) (wt : ι → ℝ)
    (hk : ∀ m ∈ words n, ∀ m' ∈ words n,
      ∑ j, wt j * ∑ u ∈ words (sz j), k j u m * k j u m' = if m = m' then 1 else 0)
    (hs : ∀ j, sz j ≤ n + 2) (hw : ∀ j, 0 ≤ wt j) (g : F) (C : ℝ)
    (hC : ∀ l, l + 4 ≤ L → Pos (l + 2) (H g l + C • one (l + 2))) (p : ℕ) (hp : p * (n + 4) + 4 ≤ L) :
    0 ≤ C + p * ∑ j, wt j * S.ω (n + 4) (sand g n (sz j) (k j) (k j)) := by
  set K : F := ∑ j, wt j • sand g n (sz j) (k j) (k j) with hK
  have key : ∃ r X, r ≤ p * (n + 4) ∧ S.ω (r + 2) X = C + p * S.ω (n + 4) K ∧
      ∀ l, l + p * (n + 4) + 4 ≤ L → Pos (l + r + 2) (hi r (H g l) + lo l X) := by
    induction p with
    | zero =>
      --> hp : 0 * (n + 4) + 4 ≤ L
      --> ⊢ ∃ r X, r ≤ 0 * (n + 4) ∧ (S.ω (r + 2)) X = C + ↑0 * (S.ω (n + 4)) K ∧ ∀ (l : ℕ), l + 0 * (n + 4) + 4 ≤ L → …
      refine ⟨0, C • one 2, by simp, by simp [S.one' (n := 2) (by omega)], fun l h => ?_⟩
      --> l : ℕ;  h : l + 0 * (n + 4) + 4 ≤ L  ⊢ Pos (l + 0 + 2) ((hi 0) (H g l) + (lo l) (C • one 2))
      simpa [lo_one] using hC l (by omega)
    | succ p ih =>
      --> ih : p * (n + 4) + 4 ≤ L → ∃ r X, r ≤ p * (n + 4) ∧ (S.ω (r + 2)) X = C + ↑p * (S.ω (n + 4)) K ∧ ∀ (l : ℕ), l + p * (n + 4) + 4 ≤ L → Pos (l + r + 2) ((hi r) (H g l) + (lo l) X)
      --> hp : (p + 1) * (n + 4) + 4 ≤ L
      --> ⊢ ∃ r X, r ≤ (p + 1) * (n + 4) ∧ (S.ω (r + 2)) X = C + ↑(p + 1) * (S.ω (n + 4)) K ∧ ∀ (l : ℕ), l + (p + 1) * (n + 4) + 4 ≤ L → …
      rw [Nat.succ_mul] at hp ⊢
      --> hp : p * (n + 4) + (n + 4) + 4 ≤ L
      --> ⊢ ∃ r X, r ≤ p * (n + 4) + (n + 4) ∧ … ∧ ∀ (l : ℕ), l + (p * (n + 4) + (n + 4)) + 4 ≤ L → …
      obtain ⟨r, X, hr, hX, hP⟩ := ih (by omega)
      --> r : ℕ;  X : F;  hr : r ≤ p * (n + 4);  hX : (S.ω (r + 2)) X = C + ↑p * (S.ω (n + 4)) K
      --> hP : ∀ (l : ℕ), l + p * (n + 4) + 4 ≤ L → Pos (l + r + 2) ((hi r) (H g l) + (lo l) X)
      refine ⟨2 + n + r, hi r K + lo (2 + n) X, by omega, ?_, fun l hl φ hφ => ?_⟩
      --> ⊢ (S.ω (2 + n + r + 2)) ((hi r) K + (lo (2 + n)) X) = C + ↑(p + 1) * (S.ω (n + 4)) K
      · rw [map_add, S.hi' (n + 4), S.lo' (r + 2), hX]; push_cast; /-> ⊢ (S.ω (n + 4)) K + (C + ↑p * (S.ω (n + 4)) K) = C + (↑p + 1) * (S.ω (n + 4)) K -/ ring
        --> ⊢ 2 + n + r + 2 = 2 + n + (r + 2)
        all_goals omega
      --> l : ℕ;  hl : l + (p * (n + 4) + (n + 4)) + 4 ≤ L;  φ : V;  hφ : Supp (l + (2 + n + r) + 2) φ
      --> ⊢ 0 ≤ (((hi (2 + n + r)) (H g l) + (lo l) ((hi r) K + (lo (2 + n)) X)) φ) φ
      set χ := fun j => app (l + 2) n (sz j) (k j) φ with hχ
      have h0 := sum_nonneg (s := univ) fun j _ => mul_nonneg (hw j)
        (hP (l + (sz j + 2)) (by have := hs j; omega) (χ j) (hφ.app (by omega)))
      --> h0 : 0 ≤ ∑ i, wt i * (((hi r) (H g (l + (sz i + 2))) + (lo (l + (sz i + 2))) X) (χ i)) (χ i)
      have h1 : ∑ j, wt j * hi (sz j + 2 + r) (H g l) (χ j) (χ j) = hi (2 + n + r) (H g l) φ φ := by
        have e : ∀ s Q ψ, hi (s + 2 + r) Q ψ ψ =
            ∑ y ∈ words (2 + r), ∑ u ∈ words s, Q (post (u ++ y) ψ) (post (u ++ y) ψ) := fun s Q ψ => by
          --> s : ℕ;  Q : F;  ψ : V
          --> ⊢ (((hi (s + 2 + r)) Q) ψ) ψ = ∑ y ∈ words (2 + r), ∑ u ∈ words s, (Q ((post (u ++ y)) ψ)) ((post (u ++ y)) ψ)
          rw [add_assoc, hi_apply, sum_words_add, sum_comm]
        rw [add_comm 2 n]; simp only [e, mul_sum (words (2 + r))]
        --> ⊢ ∑ x, ∑ i ∈ words (2 + r), wt x * ∑ u ∈ words (sz x), ((H g l) ((post (u ++ i)) (χ x))) ((post (u ++ i)) (χ x)) = ∑ y ∈ words (2 + r), ∑ u ∈ words n, ((H g l) ((post (u ++ y)) φ)) ((post (u ++ y)) φ)
        rw [sum_comm]; refine wcongr fun y hy => ?_
        --> y : W;  hy : List.length y = 2 + r
        --> ⊢ ∑ x, wt x * ∑ u ∈ words (sz x), ((H g l) ((post (u ++ y)) (χ x))) ((post (u ++ y)) (χ x)) = …
        rw [← kraus sz k wt hk]
        --> ⊢ … = ∑ j, wt j * ∑ u ∈ words (sz j), ((H g l) (∑ m ∈ words n, k j u m • (post (m ++ y)) φ)) (∑ m ∈ words n, k j u m • (post (m ++ y)) φ)
        refine sum_congr rfl fun j _ => congrArg _ (wcongr fun u hu => ?_)
        --> j : ι;  x✝ : j ∈ univ;  u : W;  hu : List.length u = sz j
        --> ⊢ ((H g l) ((post (u ++ y)) (χ j))) ((post (u ++ y)) (χ j)) = …
        rw [post_app' (by convert hφ using 1; omega) hu]
      have h2 : ∑ j, wt j * lo (l + (sz j + 2)) X (χ j) (χ j) = lo (l + (n + 2)) X φ φ := by
        have e : ∀ s ψ, lo (l + (s + 2)) X ψ ψ =
            ∑ x ∈ words (l + 2), ∑ u ∈ words s, X (pre (x ++ u) ψ) (pre (x ++ u) ψ) := fun s ψ => by
          --> s : ℕ;  ψ : V
          --> ⊢ (((lo (l + (s + 2))) X) ψ) ψ = ∑ x ∈ words (l + 2), ∑ u ∈ words s, (X ((pre (x ++ u)) ψ)) ((pre (x ++ u)) ψ)
          rw [add_comm s, ← add_assoc, lo_apply, sum_words_add]
        simp only [e, mul_sum (words (l + 2))]
        --> ⊢ ∑ x, ∑ i ∈ words (l + 2), wt x * ∑ u ∈ words (sz x), (X ((pre (i ++ u)) (χ x))) ((pre (i ++ u)) (χ x)) = ∑ x ∈ words (l + 2), ∑ u ∈ words n, (X ((pre (x ++ u)) φ)) ((pre (x ++ u)) φ)
        rw [sum_comm]; refine wcongr fun x hx => ?_
        --> x : W;  hx : List.length x = l + 2
        --> ⊢ ∑ x_1, wt x_1 * ∑ u ∈ words (sz x_1), (X ((pre (x ++ u)) (χ x_1))) ((pre (x ++ u)) (χ x_1)) = …
        rw [← kraus sz k wt hk]
        --> ⊢ … = ∑ j, wt j * ∑ u ∈ words (sz j), (X (∑ m ∈ words n, k j u m • (pre (x ++ m)) φ)) (∑ m ∈ words n, k j u m • (pre (x ++ m)) φ)
        refine sum_congr rfl fun j _ => congrArg _ (wcongr fun u hu => ?_)
        --> j : ι;  x✝ : j ∈ univ;  u : W;  hu : List.length u = sz j
        --> ⊢ (X ((pre (x ++ u)) (χ j))) ((pre (x ++ u)) (χ j)) = …
        rw [pre_app' hx hu]
      have h3 : ∑ j, wt j * lo l (hi r (H g (sz j + 2))) (χ j) (χ j) = lo l (hi r K) φ φ := by
        simp only [hK, map_sum, map_smul, LinearMap.sum_apply, LinearMap.smul_apply, smul_eq_mul]
        --> ⊢ … = ∑ x, wt x * (((lo l) ((hi r) (sand g n (sz x) (k x) (k x)))) φ) φ
        refine sum_congr rfl fun j _ => congrArg _ ?_
        --> j : ι;  x✝ : j ∈ univ
        --> ⊢ (((lo l) ((hi r) (H g (sz j + 2)))) (χ j)) (χ j) = (((lo l) ((hi r) (sand g n (sz j) (k j) (k j)))) φ) φ
        simp only [lo_apply, hi_apply]
        --> ⊢ ∑ x ∈ words l, ∑ x_1 ∈ words r, ((H g (sz j + 2)) ((post x_1) ((pre x) (χ j)))) ((post x_1) ((pre x) (χ j))) = ∑ x ∈ words l, ∑ x_1 ∈ words r, ((sand g n (sz j) (k j) (k j)) ((post x_1) ((pre x) φ))) ((post x_1) ((pre x) φ))
        refine wcongr fun x hx => wcongr fun y hy => ?_
        --> x : W;  hx : List.length x = l;  y : W;  hy : List.length y = r
        --> ⊢ ((H g (sz j + 2)) ((post y) ((pre x) (χ j)))) ((post y) ((pre x) (χ j))) = ((sand g n (sz j) (k j) (k j)) ((post y) ((pre x) φ))) ((post y) ((pre x) φ))
        rw [pre_app hx, post_app (hφ.pre (n := 2 + n + r + 2) (by omega)) (by omega)]; /-> ⊢ ((H g (sz j + 2)) ((app 2 n (sz j) (k j)) ((post y) ((pre x) φ)))) ((app 2 n (sz j) (k j)) ((post y) ((pre x) φ))) = … -/ rfl
      simp only [H_add g l, map_add, hi_hi, hi_lo, lo_lo, LinearMap.add_apply, mul_add, sum_add_distrib] at h0 ⊢
      --> h0 : 0 ≤ ∑ x, wt x * (((hi (sz x + 2 + r)) (H g l)) (χ x)) (χ x) + ∑ x, wt x * (((lo l) ((hi r) (H g (sz x + 2)))) (χ x)) (χ x) + ∑ x, wt x * (((lo (l + (sz x + 2))) X) (χ x)) (χ x)
      --> ⊢ 0 ≤ (((hi (2 + n + r)) (H g l)) φ) φ + ((((lo l) ((hi r) K)) φ) φ + (((lo (l + (2 + n))) X) φ) φ)
      rw [h1, h2, h3, add_comm n 2] at h0; /-> h0 : 0 ≤ (((hi (2 + n + r)) (H g l)) φ) φ + (((lo l) ((hi r) K)) φ) φ + (((lo (l + (2 + n))) X) φ) φ -/ linarith
  obtain ⟨r, X, hr, hX, hP⟩ := key
  --> r : ℕ;  X : F;  hr : r ≤ p * (n + 4);  hX : (S.ω (r + 2)) X = C + ↑p * (S.ω (n + 4)) K
  --> hP : ∀ (l : ℕ), l + p * (n + 4) + 4 ≤ L → Pos (l + r + 2) ((hi r) (H g l) + (lo l) X)
  have := S.pos (n := r + 2) (Q := X) (by omega) (by simpa [H] using hP 0 (by omega))
  --> this : 0 ≤ (S.ω (r + 2)) X
  simpa [hX, hK] using this

def idm : W → W → ℝ := fun u m => if u = m then 1 else 0

lemma app_id {p a n φ} (h : Supp p φ) (e : a + n ≤ p) : app a n n idm φ = φ := by
  ext w
  --> w : W  ⊢ (app a n n idm) φ w = φ w
  obtain l | ⟨x, u, y, hx, hu, rfl⟩ := cases3 a n w
  --> l : List.length w < a + n
  · rw [app_short l, h w (by omega)]
  --> x u y : W;  hx : List.length x = a;  hu : List.length u = n
  --> ⊢ (app a n n idm) φ (x ++ (u ++ y)) = φ (x ++ (u ++ y))
  · simp [app_eval y hx hu, idm, hu]

lemma app_lin (a n s k k') (t : ℝ) (φ) :
    app a n s (fun u m => k u m + t * k' u m) φ = app a n s k φ + t • app a n s k' φ := by
  ext w; /-> w : W  ⊢ (app a n s fun u m => k u m + t * k' u m) φ w = ((app a n s k) φ + t • (app a n s k') φ) w -/ by_cases h : a + s ≤ w.length <;> simp [app, h, add_mul, sum_add_distrib, mul_sum, mul_assoc]

def mat (n : ℕ) (q : W → W → ℝ) : F := ∑ u ∈ words n, ∑ v ∈ words n, q u v • unit u v
lemma mat_apply (n q φ χ) : mat n q φ χ = ∑ u ∈ words n, ∑ v ∈ words n, q u v * (φ u * χ v) := by simp [mat]

def gram (n s : ℕ) (k k' : W → W → ℝ) : F := mat n fun m m' => ∑ u ∈ words s, k u m * k' u m'

lemma State.sand_shift {n} (hn : n + 4 ≤ L) (h : F) (e : ℝ) (s k k') :
    S.ω (n + 4) (sand (h - e • one 3) n s k k') =
      S.ω (n + 4) (sand h n s k k') - (s + 2) * e * S.ω n (gram n s k k') := by
  have : pull (app 2 n s k) (app 2 n s k') (one (s + 2 + 2)) = lo 2 (hi 2 (gram n s k k')) := by
    refine LinearMap.ext₂ fun φ χ => ?_
    --> φ χ : V
    --> ⊢ (((pull (app 2 n s k) (app 2 n s k')) (one (s + 2 + 2))) φ) χ = (((lo 2) ((hi 2) (gram n s k k'))) φ) χ
    rw [pull_apply, add_comm (s + 2), one_apply, sum_words_add, lo_apply]
    --> ⊢ ∑ x ∈ words 2, ∑ y ∈ words (s + 2), (app 2 n s k) φ (x ++ y) * (app 2 n s k') χ (x ++ y) = ∑ x ∈ words 2, (((hi 2) (gram n s k k')) ((pre x) φ)) ((pre x) χ)
    refine wcongr fun x hx => ?_
    --> x : W;  hx : List.length x = 2
    --> ⊢ ∑ y ∈ words (s + 2), (app 2 n s k) φ (x ++ y) * (app 2 n s k') χ (x ++ y) = (((hi 2) (gram n s k k')) ((pre x) φ)) ((pre x) χ)
    rw [sum_words_add, sum_comm, hi_apply]
    --> ⊢ ∑ y ∈ words 2, ∑ x_1 ∈ words s, (app 2 n s k) φ (x ++ (x_1 ++ y)) * (app 2 n s k') χ (x ++ (x_1 ++ y)) = ∑ x_1 ∈ words 2, ((gram n s k k') ((post x_1) ((pre x) φ))) ((post x_1) ((pre x) χ))
    refine wcongr fun y hy => ?_
    --> y : W;  hy : List.length y = 2  ⊢ … = ((gram n s k k') ((post y) ((pre x) φ))) ((post y) ((pre x) χ))
    rw [wcongr fun u hu => by rw [app_eval y hx hu, app_eval y hx hu, sum_mul_sum], gram, mat_apply, sum_comm]
    --> ⊢ ∑ y_1 ∈ words n, ∑ x_1 ∈ words s, ∑ j ∈ words n, k x_1 y_1 * φ (x ++ (y_1 ++ y)) * (k' x_1 j * χ (x ++ (j ++ y))) = ∑ u ∈ words n, ∑ v ∈ words n, (∑ u_1 ∈ words s, k u_1 u * k' u_1 v) * ((post y) ((pre x) φ) u * (post y) ((pre x) χ) v)
    refine wcongr fun m _ => ?_
    --> m : W;  x✝ : List.length m = n
    --> ⊢ ∑ x_1 ∈ words s, ∑ j ∈ words n, k x_1 m * φ (x ++ (m ++ y)) * (k' x_1 j * χ (x ++ (j ++ y))) = ∑ v ∈ words n, (∑ u ∈ words s, k u m * k' u v) * ((post y) ((pre x) φ) m * (post y) ((pre x) χ) v)
    rw [sum_comm]; refine wcongr fun m' _ => ?_
    --> m' : W;  x✝ : List.length m' = n
    --> ⊢ ∑ x_1 ∈ words s, k x_1 m * φ (x ++ (m ++ y)) * (k' x_1 m' * χ (x ++ (m' ++ y))) = (∑ u ∈ words s, k u m * k' u m') * ((post y) ((pre x) φ) m * (post y) ((pre x) χ) m')
    rw [sum_mul]; /-> ⊢ … = ∑ i ∈ words s, k i m * k' i m' * … -/ exact wcongr fun u _ => by simp; /-> u : W;  x✝ : List.length u = s  ⊢ k u m * φ (x ++ (m ++ y)) * (k' u m' * χ (x ++ (m' ++ y))) = k u m * k' u m' * (φ (x ++ (m ++ y)) * χ (x ++ (m' ++ y))) -/ ring
  rw [sand, H_shift, map_sub, map_smul, this, map_sub, map_smul, S.lo' (n + 2), S.hi' n]
  --> ⊢ (S.ω (n + 4)) ((pull (app 2 n s k) (app 2 n s k')) (H h (s + 2))) - (↑(s + 2) * e) • (S.ω n) (gram n s k k') = …
  · simp [sand]
  --> ⊢ n + 2 = n + 2
  all_goals omega

open MatrixOrder in
lemma complete (n : ℕ) (N : W → W → ℝ) : ∃ (β : ℝ) (D : W → W → ℝ), 0 ≤ β ∧ ∀ m ∈ words n, ∀ m' ∈ words n,
    ∑ u ∈ words n, D u m * D u m' = (if m = m' then β else 0) - ∑ u ∈ words n, N u m * N u m' := by
  obtain ⟨β, h0, hβ⟩ := exists_le n (gram n n N N)
  --> β : ℝ;  h0 : 0 ≤ β;  hβ : Le n (gram n n N N) β
  let P : Matrix (words n) (words n) ℝ := .of fun m m' => (if m = m' then β else 0) - ∑ u ∈ words n, N u m * N u m'
  have hP : P.PosSemidef := by
    refine .of_dotProduct_mulVec_nonneg ?_ fun x => ?_
    --> ⊢ P.IsHermitian
    · ext a b; /-> a b : ↥(words n)  ⊢ Pᴴ a b = P a b -/ simp only [P, Matrix.conjTranspose_apply, Matrix.of_apply, star_trivial, mul_comm, eq_comm (a := a)]
    --> x : ↥(words n) → ℝ  ⊢ 0 ≤ star x ⬝ᵥ P *ᵥ x
    · let φ : V := fun w => if h : w ∈ words n then x ⟨w, h⟩ else 0
      have e : ∀ w : words n, φ w = x w := fun w => dif_pos w.2
      have := hβ φ fun w hw => dif_neg (by simpa)
      --> this : ((gram n n N N) φ) φ ≤ β * ((one n) φ) φ
      rw [gram, mat_apply, one_apply, ← sub_nonneg, mul_sum, ← sum_sub_distrib, ← sum_coe_sort] at this
      --> this : 0 ≤ ∑ i, (β * (φ ↑i * φ ↑i) - ∑ v ∈ words n, (∑ u ∈ words n, N u ↑i * N u v) * (φ ↑i * φ v))
      refine this.trans_eq (sum_congr rfl fun a _ => ?_)
      --> a : ↥(words n);  x✝ : a ∈ univ
      --> ⊢ β * (φ ↑a * φ ↑a) - ∑ v ∈ words n, (∑ u ∈ words n, N u ↑a * N u v) * (φ ↑a * φ v) = star x a * (P *ᵥ x) a
      rw [← sum_coe_sort]
      --> ⊢ β * (φ ↑a * φ ↑a) - ∑ i, (∑ u ∈ words n, N u ↑a * N u ↑i) * (φ ↑a * φ ↑i) = star x a * (P *ᵥ x) a
      simp only [e, P, Matrix.mulVec, dotProduct, Matrix.of_apply, star_trivial, sub_mul, sum_sub_distrib, ite_mul,
        zero_mul, sum_ite_eq, mem_univ, if_true, mul_sub, mul_sum]
      --> ⊢ β * (x a * x a) - ∑ x_1, (∑ u ∈ words n, N u ↑a * N u ↑x_1) * (x a * x x_1) = x a * (β * x a) - ∑ i, x a * ((∑ u ∈ words n, N u ↑a * N u ↑i) * x i)
      congr 1; ring; /-> ⊢ ∑ x_1, (∑ u ∈ words n, N u ↑a * N u ↑x_1) * (x a * x x_1) = ∑ i, x a * ((∑ u ∈ words n, N u ↑a * N u ↑i) * x i) -/ exact sum_congr rfl fun _ _ => by ring
  obtain ⟨B, hB⟩ := CStarAlgebra.nonneg_iff_eq_star_mul_self.mp hP.nonneg
  --> B : Matrix ↥(words n) ↥(words n) ℝ;  hB : P = star B * B
  refine ⟨β, fun u m => if h : u ∈ words n ∧ m ∈ words n then B ⟨u, h.1⟩ ⟨m, h.2⟩ else 0, h0, fun m hm m' hm' => ?_⟩
  --> m : W;  hm : m ∈ words n;  m' : W;  hm' : m' ∈ words n
  --> ⊢ ∑ u ∈ words n, (fun u m => if h : u ∈ words n ∧ m ∈ words n then B ⟨u, ⋯⟩ ⟨m, ⋯⟩ else 0) u m * (fun u m => if h : u ∈ words n ∧ m ∈ words n then B ⟨u, ⋯⟩ ⟨m, ⋯⟩ else 0) u m' = …
  have := congrFun (congrFun hB ⟨m, hm⟩) ⟨m', hm'⟩
  --> this : P ⟨m, hm⟩ ⟨m', hm'⟩ = (star B * B) ⟨m, hm⟩ ⟨m', hm'⟩
  simp only [P, Matrix.of_apply, Subtype.mk.injEq, Matrix.mul_apply] at this
  --> this : (if m = m' then β else 0) - ∑ x ∈ words n, N x m * N x m' = ∑ j, star B ⟨m, hm⟩ j * B j ⟨m', hm'⟩
  rw [this, ← sum_coe_sort]
  --> ⊢ ∑ i, … (↑i) m * … (↑i) m' = ∑ j, star B ⟨m, hm⟩ j * B j ⟨m', hm'⟩
  refine sum_congr rfl fun u _ => ?_
  --> u : ↥(words n);  x✝ : u ∈ univ  ⊢ … (↑u) m * … (↑u) m' = star B ⟨m, hm⟩ u * B u ⟨m', hm'⟩
  beta_reduce; rw [dif_pos ⟨u.2, hm⟩, dif_pos ⟨u.2, hm'⟩]; /-> ⊢ B ⟨↑u, ⋯⟩ ⟨m, ⋯⟩ * B ⟨↑u, ⋯⟩ ⟨m', ⋯⟩ = star B ⟨m, hm⟩ u * B u ⟨m', hm'⟩ -/ rfl

/-- No open chain has less energy than the state, apart from a constant for its ends. -/
def State.Ground (h : F) : Prop := ∀ c, Le 3 (h - S.ω 3 h • one 3) c →
  ∀ l, l + 4 ≤ L → Pos (l + 2) (H (h - S.ω 3 h • one 3) l + (4 * c) • one (l + 2))

/-- `⟨A†[H, A]⟩ + ⟨[H, C]⟩ ≥ 2 e ⟨A†A⟩`, where `A` adds two sites, `e` is the energy per site, and `N = C - A†A`. -/
theorem optimality (h : F) (hsym : ∀ φ χ, h φ χ = h χ φ) (n : ℕ) (A N : W → W → ℝ)
    (hN : ∀ m ∈ words n, ∀ m' ∈ words n, N m m' + N m' m + 2 * ∑ u ∈ words (n + 2), A u m * A u m' = 0)
    (η : ℝ) (hη : 0 < η) : ∀ᶠ L in Filter.atTop, ∀ S : State L, S.Ground h →
    2 * S.ω 3 h * S.ω n (gram n (n + 2) A A) - η ≤
      S.ω (n + 4) (sand h n (n + 2) A A) + S.ω (n + 4) (sand h n n idm N) := by
  obtain ⟨β, D, hβ, hD⟩ := complete n N
  --> β : ℝ;  D : W → W → ℝ;  hβ : 0 ≤ β
  --> hD : ∀ m ∈ words n, ∀ m' ∈ words n, ∑ u ∈ words n, D u m * D u m' = (if m = m' then β else 0) - ∑ u ∈ words n, N u m * N u m'
  obtain ⟨c, -, hc⟩ := exists_le 3 h
  --> c : ℝ;  hc : Le 3 h c
  obtain ⟨ce, hce⟩ := bounded 3 h
  --> ce : ℝ;  hce : ∀ (L : ℕ) (S : State L), 3 ≤ L → |(S.ω 3) h| ≤ ce
  obtain ⟨c1, hc1⟩ := bounded (n + 4) (sand h n n N N + sand h n n D D)
  --> c1 : ℝ
  --> hc1 : ∀ (L : ℕ) (S : State L), n + 4 ≤ L → |(S.ω (n + 4)) (sand h n n N N + sand h n n D D)| ≤ c1
  obtain ⟨c2, hc2⟩ := bounded n (((n : ℝ) + 2) • (gram n n N N + gram n n D D))
  --> c2 : ℝ
  --> hc2 : ∀ (L : ℕ) (S : State L), n ≤ L → |(S.ω n) ((↑n + 2) • (gram n n N N + gram n n D D))| ≤ c2
  obtain ⟨t, ht, ht'⟩ := exists_pos_mul_lt hη (c1 + ce * c2)
  --> t : ℝ;  ht : 0 < t;  ht' : (c1 + ce * c2) * t < η
  obtain ⟨s, hs, hs'⟩ : ∃ s : ℝ, 0 < s ∧ s * (1 + β * t ^ 2) = 1 :=
    ⟨(1 + β * t ^ 2)⁻¹, by positivity, inv_mul_cancel₀ (by positivity)⟩
  obtain ⟨p, hp⟩ := exists_nat_gt (4 * (c + ce) / (s * t * η))
  --> p : ℕ;  hp : 4 * (c + ce) / (s * t * η) < ↑p
  rw [div_lt_iff₀ (by positivity)] at hp
  --> hp : 4 * (c + ce) < ↑p * (s * t * η)
  filter_upwards [Filter.eventually_ge_atTop (p * (n + 4) + 4), Filter.eventually_ge_atTop (n + 4)] with L h1 h2 S hS
  --> L : ℕ;  h1 : p * (n + 4) + 4 ≤ L;  h2 : n + 4 ≤ L;  S : State L;  hS : S.Ground h
  have he := hce L S (by omega)
  --> he : |(S.ω 3) h| ≤ ce
  have hg := hS (c + ce) fun φ hφ => by
    --> φ : V;  hφ : Supp 3 φ  ⊢ ((h - (S.ω 3) h • one 3) φ) φ ≤ (c + ce) * ((one 3) φ) φ
    have : 0 ≤ one 3 φ φ := by rw [one_apply]; /-> ⊢ 0 ≤ ∑ w ∈ words 3, φ w * φ w -/ exact sum_nonneg fun _ _ => mul_self_nonneg _
    simp only [LinearMap.sub_apply, LinearMap.smul_apply, smul_eq_mul]
    --> ⊢ (h φ) φ - (S.ω 3) h * ((one 3) φ) φ ≤ (c + ce) * ((one 3) φ) φ
    nlinarith [hc φ hφ, (abs_le.1 he).1]
  --> hg : ∀ (l : ℕ), l + 4 ≤ L → Pos (l + 2) (H (h - (S.ω 3) h • one 3) l + (4 * (c + ce)) • one (l + 2))
  have key := channel S (n := n) ![n, n + 2, n] ![fun u m => idm u m + t * N u m, A, D] ![s, 2 * t * s, t ^ 2 * s]
    (fun m hm m' hm' => by
      --> m : W;  hm : m ∈ words n;  m' : W;  hm' : m' ∈ words n
      --> ⊢ ∑ j, ![s, 2 * t * s, t ^ 2 * s] j * ∑ u ∈ words (![n, n + 2, n] j), ![fun u m => idm u m + t * N u m, A, D] j u m * ![fun u m => idm u m + t * N u m, A, D] j u m' = if m = m' then 1 else 0
      have e : ∑ u ∈ words n, (idm u m + t * N u m) * (idm u m' + t * N u m') =
          (if m = m' then 1 else 0) + t * (N m m' + N m' m) + t ^ 2 * ∑ u ∈ words n, N u m * N u m' := by
        simp only [idm, add_mul, mul_add, sum_add_distrib, ite_mul, zero_mul, mul_ite, mul_zero, sum_ite_eq', hm, hm',
          if_true, mul_mul_mul_comm t _ t, ← mul_sum, eq_comm (a := m')]
        --> ⊢ (if m = m' then 1 * 1 else 0) + t * N m' m * 1 + (1 * (t * N m m') + t * t * ∑ i ∈ words n, N i m * N i m') = (if m = m' then 1 else 0) + (t * N m m' + t * N m' m) + …
        ring_nf
      rw [Fin.sum_univ_three]
      change s * ∑ u ∈ words n, (idm u m + t * N u m) * (idm u m' + t * N u m') +
        2 * t * s * ∑ u ∈ words (n + 2), A u m * A u m' + t ^ 2 * s * ∑ u ∈ words n, D u m * D u m' = _
      --> ⊢ s * ∑ u ∈ words n, (idm u m + t * N u m) * (idm u m' + t * N u m') + 2 * t * s * ∑ u ∈ words (n + 2), A u m * A u m' + t ^ 2 * s * ∑ u ∈ words n, D u m * D u m' = if m = m' then 1 else 0
      rw [e, hD m hm m' hm']
      --> ⊢ s * ((if m = m' then 1 else 0) + t * (N m m' + N m' m) + t ^ 2 * ∑ u ∈ words n, N u m * N u m') + … + t ^ 2 * s * ((if m = m' then β else 0) - ∑ u ∈ words n, N u m * N u m') = if m = m' then 1 else 0
      split_ifs
      --> h✝ : m = m'
      --> ⊢ s * (1 + t * (N m m' + N m' m) + …) + … + t ^ 2 * s * (β - ∑ u ∈ words n, N u m * N u m') = 1
      · linear_combination s * t * hN m hm m' hm' + hs'
      --> h✝ : ¬m = m'
      --> ⊢ s * (0 + t * (N m m' + N m' m) + …) + … + t ^ 2 * s * (0 - ∑ u ∈ words n, N u m * N u m') = 0
      · linear_combination s * t * hN m hm m' hm')
    (fun j => by fin_cases j <;> simp) (fun j => by fin_cases j <;> dsimp <;> positivity) _ _ hg p h1
  --> key : 0 ≤ 4 * (c + ce) + ↑p * ∑ j, ![s, 2 * t * s, t ^ 2 * s] j * (S.ω (n + 4)) (sand (h - (S.ω 3) h • one 3) n (![n, n + 2, n] j) (![fun u m => idm u m + t * N u m, A, D] j) (![fun u m => idm u m + t * N u m, A, D] j))
  set e := S.ω 3 h with hE
  --> ⊢ 2 * e * (S.ω n) (gram n (n + 2) A A) - η ≤ …
  set g := h - e • one 3 with hG
  have e0 : S.ω (n + 4) (H g (n + 2)) = 0 := by
    rw [S.H' (l := n + 2) _ h2]; /-> ⊢ ↑(n + 2) * (S.ω 3) g = 0 -/ simp [hG, S.one' (n := 3) (by omega), ← hE]
  have e1 : S.ω (n + 4) (sand g n n (fun u m => idm u m + t * N u m) (fun u m => idm u m + t * N u m)) =
      S.ω (n + 4) (H g (n + 2) + t • (sand g n n idm N + sand g n n N idm) + t ^ 2 • sand g n n N N) :=
    S.congr h2 fun φ hφ => by simp [sand, app_lin, app_id hφ (show 2 + n ≤ n + 4 by omega)]; /-> φ : V;  hφ : Supp (n + 4) φ  ⊢ ((H g (n + 2)) φ) φ + t * ((H g (n + 2)) φ) ((app 2 n n N) φ) + t * (((H g (n + 2)) ((app 2 n n N) φ)) φ + t * ((H g (n + 2)) ((app 2 n n N) φ)) ((app 2 n n N) φ)) = ((H g (n + 2)) φ) φ + (t * ((H g (n + 2)) φ) ((app 2 n n N) φ) + t * ((H g (n + 2)) ((app 2 n n N) φ)) φ) + t ^ 2 * ((H g (n + 2)) ((app 2 n n N) φ)) ((app 2 n n N) φ) -/ ring
  have e2 : S.ω (n + 4) (sand g n n N idm) = S.ω (n + 4) (sand g n n idm N) :=
    S.congr h2 fun φ hφ => by
      --> φ : V;  hφ : Supp (n + 4) φ  ⊢ ((sand g n n N idm) φ) φ = ((sand g n n idm N) φ) φ
      have : ∀ φ χ, g φ χ = g χ φ := fun φ χ => by simp [hG, hsym φ χ, one_apply, mul_comm]
      simp only [sand, pull_apply, H, LinearMap.sum_apply, lo_apply, hi_apply]
      --> ⊢ ∑ x ∈ range (n + 2), ∑ x_1 ∈ words x, ∑ x ∈ words (n + 2 - 1 - x), (g ((post x) ((pre x_1) ((app 2 n n N) φ)))) ((post x) ((pre x_1) ((app 2 n n idm) φ))) = ∑ x ∈ range (n + 2), ∑ x_1 ∈ words x, ∑ x ∈ words (n + 2 - 1 - x), (g ((post x) ((pre x_1) ((app 2 n n idm) φ)))) ((post x) ((pre x_1) ((app 2 n n N) φ)))
      exact sum_congr rfl fun _ _ => wcongr fun _ _ => wcongr fun _ _ => this _ _
  have e3 : S.ω n (gram n n idm N + gram n (n + 2) A A) = S.ω n 0 :=
    S.congr (by omega) fun φ hφ => by
      --> φ : V;  hφ : Supp n φ  ⊢ ((gram n n idm N + gram n (n + 2) A A) φ) φ = (0 φ) φ
      have a : gram n n idm N φ φ = ∑ u ∈ words n, ∑ v ∈ words n, N u v * (φ u * φ v) := by
        rw [gram, mat_apply]; /-> ⊢ ∑ u ∈ words n, ∑ v ∈ words n, (∑ u_1 ∈ words n, idm u_1 u * N u_1 v) * (φ u * φ v) = … -/ exact wcongr fun u hu => by simp [idm, hu]
      have b := a.trans sum_comm
      --> b : ((gram n n idm N) φ) φ = ∑ y ∈ words n, ∑ x ∈ words n, N x y * (φ x * φ y)
      have : gram n n idm N φ φ + gram n n idm N φ φ + 2 * gram n (n + 2) A A φ φ = 0 := by
        nth_rw 1 [a]; rw [b, gram, mat_apply]; simp only [mul_sum (words n), ← sum_add_distrib]
        --> ⊢ ∑ x ∈ words n, ∑ x_1 ∈ words n, (N x x_1 * (φ x * φ x_1) + N x_1 x * (φ x_1 * φ x) + 2 * ((∑ u ∈ words (n + 2), A u x * A u x_1) * (φ x * φ x_1))) = 0
        exact sum_eq_zero fun u hu => sum_eq_zero fun v hv => by linear_combination φ u * φ v * hN u hu v hv
      simp; /-> ⊢ ((gram n n idm N) φ) φ + ((gram n (n + 2) A A) φ) φ = 0 -/ linarith
  rw [Fin.sum_univ_three] at key
  change 0 ≤ _ + p * (s * S.ω (n + 4) (sand g n n (fun u m => idm u m + t * N u m) (fun u m => idm u m + t * N u m)) +
    2 * t * s * S.ω (n + 4) (sand g n (n + 2) A A) + t ^ 2 * s * S.ω (n + 4) (sand g n n D D)) at key
  --> key : 0 ≤ 4 * (c + ce) + ↑p * (s * (S.ω (n + 4)) (sand g n n (fun u m => idm u m + t * N u m) fun u m => idm u m + t * N u m) + 2 * t * s * (S.ω (n + 4)) (sand g n (n + 2) A A) + t ^ 2 * s * (S.ω (n + 4)) (sand g n n D D))
  have b : S.ω (n + 4) (sand g n n N N) + S.ω (n + 4) (sand g n n D D) ≤ c1 + ce * c2 := by
    have a := (abs_le.1 (hc1 L S h2)).2
    --> a : (S.ω (n + 4)) (sand h n n N N + sand h n n D D) ≤ c1
    have b := mul_le_mul he (hc2 L S (by omega)) (abs_nonneg _) ((abs_nonneg _).trans he)
    --> b : |e| * |(S.ω n) ((↑n + 2) • (gram n n N N + gram n n D D))| ≤ ce * c2
    rw [← abs_mul] at b; replace b := (abs_le.1 b).1
    --> b : -(ce * c2) ≤ e * (S.ω n) ((↑n + 2) • (gram n n N N + gram n n D D))
    simp only [hG, S.sand_shift h2, map_add, map_smul, smul_eq_mul] at a b ⊢; /-> a : (S.ω (n + 4)) (sand h n n N N) + (S.ω (n + 4)) (sand h n n D D) ≤ c1;  b : -(ce * c2) ≤ e * ((↑n + 2) * ((S.ω n) (gram n n N N) + (S.ω n) (gram n n D D)))  ⊢ (S.ω (n + 4)) (sand h n n N N) - (↑n + 2) * e * (S.ω n) (gram n n N N) + ((S.ω (n + 4)) (sand h n n D D) - (↑n + 2) * e * (S.ω n) (gram n n D D)) ≤ c1 + ce * c2 -/ linarith
  have goal : -η ≤ S.ω (n + 4) (sand g n (n + 2) A A) + S.ω (n + 4) (sand g n n idm N) := by
    by_contra! hc
    --> hc : (S.ω (n + 4)) (sand g n (n + 2) A A) + (S.ω (n + 4)) (sand g n n idm N) < -η  ⊢ False
    simp only [e1, map_add, map_smul, smul_eq_mul, e0, e2] at key
    --> key : 0 ≤ 4 * (c + ce) + ↑p * (s * (0 + t * ((S.ω (n + 4)) (sand g n n idm N) + (S.ω (n + 4)) (sand g n n idm N)) + t ^ 2 * (S.ω (n + 4)) (sand g n n N N)) + … + …)
    have q : 0 ≤ (p : ℝ) * s * t := by positivity
    have := mul_le_mul_of_nonneg_left hc.le q
    --> this : ↑p * s * t * ((S.ω (n + 4)) (sand g n (n + 2) A A) + (S.ω (n + 4)) (sand g n n idm N)) ≤ ↑p * s * t * -η
    have := mul_le_mul_of_nonneg_left ((mul_le_mul_of_nonneg_right b ht.le).trans ht'.le) q
    --> this : ↑p * s * t * (((S.ω (n + 4)) (sand g n n N N) + (S.ω (n + 4)) (sand g n n D D)) * t) ≤ ↑p * s * t * η
    linarith
  rw [map_add, map_zero] at e3
  --> e3 : (S.ω n) (gram n n idm N) + (S.ω n) (gram n (n + 2) A A) = 0
  simp only [hG, S.sand_shift h2, eq_neg_of_add_eq_zero_left e3] at goal
  --> goal : -η ≤ (S.ω (n + 4)) (sand h n (n + 2) A A) - (↑(n + 2) + 2) * e * (S.ω n) (gram n (n + 2) A A) + ((S.ω (n + 4)) (sand h n n idm N) - (↑n + 2) * e * -(S.ω n) (gram n (n + 2) A A))
  push_cast at goal; /-> goal : -η ≤ … - (↑n + 2 + 2) * e * (S.ω n) (gram n (n + 2) A A) + … -/ linarith

end
end Boot
/-! # The state that a ground state of a ring defines -/
set_option maxSynthPendingDepth 3
namespace Boot
open Finset
open Matrix hiding vec one_apply mul_sum sum_mul
noncomputable section

/-- Exchanges two spins that have `d` sites between them. -/
def swp (d : ℕ) : F := ∑ a, ∑ m ∈ words d, ∑ b, unit (a :: (m ++ [b])) (b :: (m ++ [a]))
def pair (d : ℕ) : F := (1 / 2 : ℝ) • swp d - (1 / 4 : ℝ) • one (d + 2)
def ham : F := hi 1 (pair 0) + secondNeighbour • pair 1

lemma swp_apply (d φ χ) : swp d φ χ = ∑ a, ∑ m ∈ words d, ∑ b, φ (a :: (m ++ [b])) * χ (b :: (m ++ [a])) := by
  simp only [swp, LinearMap.sum_apply, unit_apply]

lemma ham_symm (φ χ) : ham φ χ = ham χ φ := by
  have : ∀ d φ χ, pair d φ χ = pair d χ φ := fun d φ χ => by
    --> d : ℕ  ⊢ ((pair d) φ) χ = ((pair d) χ) φ
    simp only [pair, LinearMap.sub_apply, LinearMap.smul_apply, swp_apply, Boot.one_apply, Fin.sum_univ_two,
      sum_add_distrib, mul_comm (χ _), smul_eq_mul]
    ring
  simp only [ham, LinearMap.add_apply, LinearMap.smul_apply, hi_apply, this _ φ, this _ (post _ φ)]

lemma sum_ends (d : ℕ) (f : W → ℝ) :
    ∑ w ∈ words (d + 2), f w = ∑ a, ∑ m ∈ words d, ∑ b, f (a :: (m ++ [b])) := by
  rw [show d + 2 = 1 + (d + 1) by omega, sum_words_add, sum_words_one]
  --> ⊢ ∑ a, ∑ y ∈ words (d + 1), f ([a] ++ y) = ∑ a, ∑ m ∈ words d, ∑ b, f (a :: (m ++ [b]))
  simp only [sum_words_add d 1, sum_words_one, List.singleton_append]

section
variable {Λ : Type} [Fintype Λ] [DecidableEq Λ]

lemma spin_mulVec (a : Fin 3) (x : Λ) (ψ : (Λ → Fin 2) → ℂ) (s) :
    (spin a x *ᵥ ψ) s = ∑ b, spinMatrix a (s x) b * ψ (Function.update s x b) := by
  symm
  --> ⊢ ∑ b, spinMatrix a (s x) b * ψ (Function.update s x b) = (spin a x *ᵥ ψ) s
  refine Fintype.sum_of_injective (Function.update s x) (Function.update_injective s x) _ _ (fun t ht => ?_) fun b => ?_
  --> t : Λ → Fin 2;  ht : t ∉ Set.range (Function.update s x)  ⊢ (fun j => spin a x s j) t * ψ t = 0
  · simp only [spin, of_apply]
    --> ⊢ (if ∀ (y : Λ), y ≠ x → s y = t y then spinMatrix a (s x) (t x) else 0) * ψ t = 0
    rw [if_neg, zero_mul]
    --> ⊢ ¬∀ (y : Λ), y ≠ x → s y = t y
    exact fun h => ht ⟨t x, Function.update_eq_iff.2 ⟨rfl, h⟩⟩
  --> b : Fin 2  ⊢ … = (fun j => spin a x s j) (Function.update s x b) * ψ (Function.update s x b)
  · simp only [spin, of_apply]
    --> ⊢ … = (if ∀ (y : Λ), y ≠ x → s y = Function.update s x b y then spinMatrix a (s x) (Function.update s x b x) else 0) * ψ (Function.update s x b)
    rw [if_pos fun y hy => by simp [hy]]; /-> ⊢ … = … * ψ (Function.update s x b) -/ simp

lemma exchange_mulVec {x y : Λ} (h : x ≠ y) (ψ : (Λ → Fin 2) → ℂ) (s) :
    (exchange x y *ᵥ ψ) s = ψ (s ∘ Equiv.swap x y) / 2 - ψ s / 4 := by
  have e1 : s ∘ Equiv.swap x y = Function.update (Function.update s x (s y)) y (s x) := by
    rw [Equiv.swap_comm, Equiv.comp_swap_eq_update]
  have e2 : ψ s = ψ (Function.update (Function.update s x (s x)) y (s y)) := by simp
  rw [e1, e2]
  --> ⊢ (exchange x y *ᵥ ψ) s = ψ (Function.update (Function.update s x (s y)) y (s x)) / 2 - ψ (Function.update (Function.update s x (s x)) y (s y)) / 4
  simp only [exchange, Matrix.sum_mulVec, Finset.sum_apply, ← mulVec_mulVec, spin_mulVec, Function.update_of_ne h.symm]
  --> ⊢ ∑ x_1, ∑ x_2, spinMatrix x_1 (s x) x_2 * ∑ x_3, spinMatrix x_1 (s y) x_3 * ψ (Function.update (Function.update s x x_2) y x_3) = …
  generalize s x = p; generalize s y = q
  --> p q : Fin 2
  --> ⊢ ∑ x_1, ∑ x_2, spinMatrix x_1 p x_2 * ∑ x_3, spinMatrix x_1 q x_3 * … = ψ (Function.update (Function.update s x q) y p) / 2 - ψ (Function.update (Function.update s x p) y q) / 4
  fin_cases p <;> fin_cases q <;> simp [spinMatrix, Fin.sum_univ_three] <;> ring_nf <;> simp <;> ring

def ex (x y : Λ) (f : (Λ → Fin 2) → ℝ) : ℝ := ∑ s, (f s * f (s ∘ Equiv.swap x y) / 2 - f s * f s / 4)

lemma mean_exchange {x y : Λ} (h : x ≠ y) (ψ : (Λ → Fin 2) → ℂ) :
    mean (exchange x y) ψ = ex x y (fun s => (ψ s).re) + ex x y (fun s => (ψ s).im) := by
  simp only [mean, dotProduct, exchange_mulVec h, ex, Complex.re_sum, ← sum_add_distrib]
  --> ⊢ ∑ i, (star ψ i * (ψ (i ∘ ⇑(Equiv.swap x y)) / 2 - ψ i / 4)).re = ∑ x_1, ((ψ x_1).re * (ψ (x_1 ∘ ⇑(Equiv.swap x y))).re / 2 - (ψ x_1).re * (ψ x_1).re / 4 + ((ψ x_1).im * (ψ (x_1 ∘ ⇑(Equiv.swap x y))).im / 2 - (ψ x_1).im * (ψ x_1).im / 4))
  exact sum_congr rfl fun s _ => by simp; /-> s : Λ → Fin 2;  x✝ : s ∈ univ  ⊢ (ψ s).re * ((ψ (s ∘ ⇑(Equiv.swap x y))).re / 2 - (ψ s).re / 4) + (ψ s).im * ((ψ (s ∘ ⇑(Equiv.swap x y))).im / 2 - (ψ s).im / 4) = (ψ s).re * (ψ (s ∘ ⇑(Equiv.swap x y))).re / 2 - (ψ s).re * (ψ s).re / 4 + ((ψ s).im * (ψ (s ∘ ⇑(Equiv.swap x y))).im / 2 - (ψ s).im * (ψ s).im / 4) -/ ring

lemma mean_add (A B : Operator Λ) (ψ) : mean (A + B) ψ = mean A ψ + mean B ψ := by simp [mean, add_mulVec]
lemma mean_smul (c : ℝ) (A : Operator Λ) (ψ) : mean (c • A) ψ = c * mean A ψ := by simp [mean, smul_mulVec]
lemma mean_sum (A : Λ → Operator Λ) (ψ) : mean (∑ x, A x) ψ = ∑ x, mean (A x) ψ := by
  simp [mean, Matrix.sum_mulVec, dotProduct_sum]

def total (s : Λ → Fin 2) : ℕ := ∑ x, (s x).val
def piece (c : ℕ) (f : (Λ → Fin 2) → ℝ) : (Λ → Fin 2) → ℝ := fun s => if total s = c then f s else 0
variable (Λ) in
def totals : Finset ℕ := univ.image (total (Λ := Λ))

lemma sum_piece (f : (Λ → Fin 2) → ℝ) {s t} (h : total t = total s) :
    ∑ c ∈ totals Λ, piece c f s * piece c f t = f s * f t := by
  have : total s ∈ totals Λ := mem_image_of_mem _ (mem_univ _)
  simp [piece, h, this]

lemma ex_piece (x y : Λ) (f) : ∑ c ∈ totals Λ, ex x y (piece c f) = ex x y f := by
  simp only [ex]; rw [sum_comm]
  --> ⊢ ∑ y_1, ∑ x_1 ∈ totals Λ, (piece x_1 f y_1 * piece x_1 f (y_1 ∘ ⇑(Equiv.swap x y)) / 2 - piece x_1 f y_1 * piece x_1 f y_1 / 4) = ∑ s, (f s * f (s ∘ ⇑(Equiv.swap x y)) / 2 - f s * f s / 4)
  refine sum_congr rfl fun s _ => ?_
  --> s : Λ → Fin 2;  x✝ : s ∈ univ
  --> ⊢ ∑ x_1 ∈ totals Λ, (piece x_1 f s * piece x_1 f (s ∘ ⇑(Equiv.swap x y)) / 2 - piece x_1 f s * piece x_1 f s / 4) = f s * f (s ∘ ⇑(Equiv.swap x y)) / 2 - f s * f s / 4
  rw [sum_sub_distrib, ← sum_div, ← sum_div, sum_piece f rfl, sum_piece f]
  --> ⊢ total (s ∘ ⇑(Equiv.swap x y)) = total s
  exact Equiv.sum_comp (Equiv.swap x y) fun x => (s x).val
end

variable {L : ℕ} [NeZero L]

def cfg (x : ZMod L) (w : W) : ZMod L → Fin 2 := fun y => w.getD (y - x).val 0
def vec (x : ZMod L) (f : (ZMod L → Fin 2) → ℝ) : V := fun w => if w.length = L then f (cfg x w) else 0
def word (x : ZMod L) (s : ZMod L → Fin 2) : W := List.ofFn fun i : Fin L => s (x + (i : ℕ))

lemma cfg_at (x : ZMod L) (w : W) {i : ℕ} (h : i < L) : cfg x w (x + i) = w.getD i 0 := by
  simp only [cfg, add_sub_cancel_left, ZMod.val_cast_of_lt h]

lemma site (x y : ZMod L) : ∃ i < L, y = x + (i : ℕ) := ⟨(y - x).val, ZMod.val_lt _, by simp⟩

lemma site_inj (x : ZMod L) {i j : ℕ} (hi : i < L) (hj : j < L) : x + i = x + j ↔ i = j :=
  ⟨fun h => by rw [← ZMod.val_cast_of_lt hi, add_left_cancel h, ZMod.val_cast_of_lt hj], fun h => by rw [h]⟩

lemma cfg_word (x : ZMod L) (s) : cfg x (word x s) = s := by
  funext y; obtain ⟨i, hi, rfl⟩ := site x y
  --> i : ℕ;  hi : i < L  ⊢ cfg x (word x s) (x + ↑i) = s (x + ↑i)
  rw [cfg_at _ _ hi]; /-> ⊢ List.getD (word x s) i 0 = s (x + ↑i) -/ simp [word, hi]

lemma word_cfg (x : ZMod L) {w : W} (h : w.length = L) : word x (cfg x w) = w :=
  List.ext_getElem (by simp [word, h]) fun i _ hi => by simp [word, cfg_at x w (h ▸ hi : i < L), hi]

lemma sum_sites {M : Type} [AddCommMonoid M] (x : ZMod L) (f : ZMod L → M) :
    ∑ i ∈ range L, f (x + i) = ∑ y, f y := by
  refine sum_bij (fun i _ => x + i) (by simp) (fun i hi j hj => (site_inj x (mem_range.1 hi) (mem_range.1 hj)).1) ?_ (by simp)
  --> ⊢ ∀ b ∈ univ, ∃ a, ∃ (_ : a ∈ range L), x + ↑a = b
  intro y _; obtain ⟨i, hi, rfl⟩ := site x y; /-> i : ℕ;  hi : i < L;  a✝ : x + ↑i ∈ univ  ⊢ ∃ a, ∃ (_ : a ∈ range L), x + ↑a = x + ↑i -/ exact ⟨i, mem_range.2 hi, rfl⟩

lemma sum_cfg (x : ZMod L) (f : (ZMod L → Fin 2) → ℝ) : ∑ w ∈ words L, f (cfg x w) = ∑ s, f s :=
  sum_nbij' (cfg x) (word x) (by simp) (by simp [word]) (fun _ h => word_cfg x (mem_words.1 h))
    (fun s _ => cfg_word x s) (by simp)

lemma total_cfg (x : ZMod L) {w : W} (h : w.length = L) : total (cfg x w) = downs w := by
  conv_rhs => rw [← word_cfg x h]
  --> ⊢ total (cfg x w) = downs (word x (cfg x w))
  rw [total, ← sum_sites x, sum_range]; /-> ⊢ ∑ i, ↑(cfg x w (x + ↑↑i)) = downs (word x (cfg x w)) -/ simp [downs, word, List.sum_ofFn]

omit [NeZero L] in
lemma vec_supp (x : ZMod L) (f) : Supp L (vec x f) := fun _ h => if_neg h

lemma vec_rot (x : ZMod L) (f) (a : Fin 2) : pre [a] (vec x f) = post [a] (vec (x + 1) f) := by
  ext m
  --> m : W  ⊢ (pre [a]) (vec x f) m = (post [a]) (vec (x + 1) f) m
  simp only [pre_apply, post_apply, vec, List.singleton_append, List.length_cons, List.length_append, List.length_nil, zero_add]
  --> ⊢ (if List.length m + 1 = L then f (cfg x (a :: m)) else 0) = if List.length m + 1 = L then f (cfg (x + 1) (m ++ [a])) else 0
  split_ifs with h
  swap; /-> h : ¬List.length m + 1 = L  ⊢ 0 = 0 -/ rfl
  --> h : List.length m + 1 = L  ⊢ f (cfg x (a :: m)) = f (cfg (x + 1) (m ++ [a]))
  congr 1; funext y; obtain ⟨i, hi, rfl⟩ := site (x + 1) y
  --> i : ℕ;  hi : i < L  ⊢ cfg x (a :: m) (x + 1 + ↑i) = cfg (x + 1) (m ++ [a]) (x + 1 + ↑i)
  rw [cfg_at _ _ hi, show x + 1 + i = x + (i + 1 : ℕ) by push_cast; /-> ⊢ x + 1 + ↑i = x + (↑i + 1) -/ ring]
  --> ⊢ cfg x (a :: m) (x + ↑(i + 1)) = List.getD (m ++ [a]) i 0
  by_cases e : i = m.length
  --> e : i = List.length m
  · subst e; rw [h]; /-> hi : List.length m < L  ⊢ cfg x (a :: m) (x + ↑L) = List.getD (m ++ [a]) (List.length m) 0 -/ simp [cfg]
  --> e : ¬i = List.length m
  · rw [cfg_at _ _ (by omega), List.getD_append _ _ _ _ (by omega)]; /-> ⊢ (a :: m).getD (i + 1) 0 = List.getD m i 0 -/ simp

lemma lo_vec (f) (a : ℕ) : ∀ (x : ZMod L) (Q : F),
    lo a Q (vec x f) (vec x f) = hi a Q (vec (x + (a : ZMod L)) f) (vec (x + (a : ZMod L)) f) := by
  induction a with
  --> ⊢ ∀ (x : ZMod L) (Q : F), (((lo 0) Q) (vec x f)) (vec x f) = (((hi 0) Q) (vec (x + ↑0) f)) (vec (x + ↑0) f)
  | zero => simp
  | succ a ih =>
    --> ih : ∀ (x : ZMod L) (Q : F), (((lo a) Q) (vec x f)) (vec x f) = (((hi a) Q) (vec (x + ↑a) f)) (vec (x + ↑a) f)
    --> ⊢ ∀ (x : ZMod L) (Q : F), (((lo (a + 1)) Q) (vec x f)) (vec x f) = (((hi (a + 1)) Q) (vec (x + ↑(a + 1)) f)) (vec (x + ↑(a + 1)) f)
    intro x Q
    --> x : ZMod L;  Q : F
    rw [← lo_lo, ih, hi_lo, ← hi_hi, lo_apply, hi_apply 1, sum_words_one, sum_words_one]
    --> ⊢ ∑ a_1, (((hi a) Q) ((pre [a_1]) (vec (x + ↑a) f))) ((pre [a_1]) (vec (x + ↑a) f)) = ∑ a_1, (((hi a) Q) ((post [a_1]) (vec (x + ↑(a + 1)) f))) ((post [a_1]) (vec (x + ↑(a + 1)) f))
    simp only [vec_rot, Nat.cast_succ, add_assoc]

lemma one_vec (x : ZMod L) (f) : one L (vec x f) (vec x f) = ∑ s, f s * f s := by
  rw [Boot.one_apply, ← sum_cfg x]; /-> ⊢ ∑ w ∈ words L, vec x f w * vec x f w = ∑ w ∈ words L, f (cfg x w) * f (cfg x w) -/ exact wcongr fun w h => by simp [vec, h]

lemma pair_vec {d k : ℕ} (h : d + 2 + k = L) (x : ZMod L) (f) :
    hi k (pair d) (vec x f) (vec x f) = ex x (x + (d + 1 : ℕ)) f := by
  have : hi k (swp d) (vec x f) (vec x f) = ∑ s, f s * f (s ∘ Equiv.swap x (x + (d + 1 : ℕ))) := by
    rw [← sum_cfg x, ← congrArg words h, sum_words_add, sum_comm, hi_apply]
    --> ⊢ ∑ x_1 ∈ words k, ((swp d) ((post x_1) (vec x f))) ((post x_1) (vec x f)) = ∑ y ∈ words k, ∑ x_1 ∈ words (d + 2), f (cfg x (x_1 ++ y)) * f (cfg x (x_1 ++ y) ∘ ⇑(Equiv.swap x (x + ↑(d + 1))))
    refine wcongr fun y hy => ?_
    --> y : W;  hy : List.length y = k  ⊢ ((swp d) ((post y) (vec x f))) ((post y) (vec x f)) = …
    rw [swp_apply, sum_ends]
    --> ⊢ ∑ a, ∑ m ∈ words d, ∑ b, (post y) (vec x f) (a :: (m ++ [b])) * (post y) (vec x f) (b :: (m ++ [a])) = ∑ a, ∑ m ∈ words d, ∑ b, f (cfg x (a :: (m ++ [b]) ++ y)) * f (cfg x (a :: (m ++ [b]) ++ y) ∘ ⇑(Equiv.swap x (x + ↑(d + 1))))
    refine sum_congr rfl fun a _ => wcongr fun m hm => sum_congr rfl fun b _ => ?_
    --> a : Fin 2;  x✝¹ : a ∈ univ;  m : W;  hm : List.length m = d;  b : Fin 2;  x✝ : b ∈ univ
    --> ⊢ (post y) (vec x f) (a :: (m ++ [b])) * (post y) (vec x f) (b :: (m ++ [a])) = f (cfg x (a :: (m ++ [b]) ++ y)) * f (cfg x (a :: (m ++ [b]) ++ y) ∘ ⇑(Equiv.swap x (x + ↑(d + 1))))
    simp only [post_apply, vec]
    --> ⊢ ((if List.length (a :: (m ++ [b]) ++ y) = L then f (cfg x (a :: (m ++ [b]) ++ y)) else 0) * if List.length (b :: (m ++ [a]) ++ y) = L then f (cfg x (b :: (m ++ [a]) ++ y)) else 0) = …
    rw [if_pos (by simp; omega), if_pos (by simp; /-> ⊢ List.length m + (List.length y + 1) + 1 = L -/ omega)]
    --> ⊢ f (cfg x (a :: (m ++ [b]) ++ y)) * f (cfg x (b :: (m ++ [a]) ++ y)) = …
    congr 2; funext z; obtain ⟨i, hi, rfl⟩ := site x z
    --> i : ℕ;  hi : i < L  ⊢ cfg x (b :: (m ++ [a]) ++ y) (x + ↑i) = … (x + ↑i)
    have h0 := site_inj x hi (j := 0) (by omega); rw [Nat.cast_zero, add_zero] at h0
    --> h0 : x + ↑i = x ↔ i = 0
    simp only [Function.comp, Equiv.swap_apply_def, h0, site_inj x hi (j := d + 1) (by omega)]
    --> ⊢ … = cfg x (a :: (m ++ [b]) ++ y) (if i = 0 then x + ↑(d + 1) else if i = d + 1 then x else x + ↑i)
    subst hm
    --> h : List.length m + 2 + k = L
    --> ⊢ … = cfg x (a :: (m ++ [b]) ++ y) (if i = 0 then x + ↑(List.length m + 1) else if i = List.length m + 1 then x else x + ↑i)
    split_ifs with e1 e2
    --> e1 : i = 0
    --> ⊢ cfg x (b :: (m ++ [a]) ++ y) (x + ↑i) = cfg x (a :: (m ++ [b]) ++ y) (x + ↑(List.length m + 1))
    · rw [cfg_at _ _ hi, cfg_at _ _ (by omega)]; /-> ⊢ List.getD (b :: (m ++ [a]) ++ y) i 0 = List.getD (a :: (m ++ [b]) ++ y) (List.length m + 1) 0 -/ simp [e1]
    --> e1 : ¬i = 0;  e2 : i = List.length m + 1
    --> ⊢ cfg x (b :: (m ++ [a]) ++ y) (x + ↑i) = cfg x (a :: (m ++ [b]) ++ y) x
    · rw [cfg_at _ _ hi]; /-> ⊢ List.getD (b :: (m ++ [a]) ++ y) i 0 = cfg x (a :: (m ++ [b]) ++ y) x -/ simp [e2, cfg]
    --> e1 : ¬i = 0;  e2 : ¬i = List.length m + 1
    --> ⊢ cfg x (b :: (m ++ [a]) ++ y) (x + ↑i) = cfg x (a :: (m ++ [b]) ++ y) (x + ↑i)
    · rw [cfg_at _ _ hi, cfg_at _ _ hi]
      --> ⊢ List.getD (b :: (m ++ [a]) ++ y) i 0 = List.getD (a :: (m ++ [b]) ++ y) i 0
      obtain ⟨i, rfl⟩ := Nat.exists_eq_succ_of_ne_zero e1
      --> hi : i.succ < L;  h0 : x + ↑i.succ = x ↔ i.succ = 0;  e1 : ¬i.succ = 0
      --> e2 : ¬i.succ = List.length m + 1
      --> ⊢ List.getD (b :: (m ++ [a]) ++ y) i.succ 0 = List.getD (a :: (m ++ [b]) ++ y) i.succ 0
      simp only [List.cons_append, List.getD_cons_succ, List.append_assoc, List.nil_append]
      --> ⊢ (m ++ a :: y).getD i 0 = (m ++ b :: y).getD i 0
      obtain l | l := lt_or_ge i m.length
      --> l : i < List.length m
      · simp only [List.getD_append _ _ _ _ l]
      --> l : List.length m ≤ i
      · simp only [List.getD_append_right _ _ _ _ l]
        --> ⊢ (a :: y).getD (i - List.length m) 0 = (b :: y).getD (i - List.length m) 0
        rw [show i - m.length = i - m.length - 1 + 1 by omega]; /-> ⊢ (a :: y).getD (i - List.length m - 1 + 1) 0 = (b :: y).getD (i - List.length m - 1 + 1) 0 -/ rfl
  simp only [pair, map_sub, map_smul, hi_one, h, LinearMap.sub_apply, LinearMap.smul_apply, this, one_vec, ex,
    sum_sub_distrib, ← sum_div, smul_eq_mul]
  --> ⊢ 1 / 2 * ∑ s, f s * f (s ∘ ⇑(Equiv.swap x (x + ↑(d + 1)))) - 1 / 4 * ∑ s, f s * f s = (∑ s, f s * f (s ∘ ⇑(Equiv.swap x (x + ↑(d + 1))))) / 2 - (∑ s, f s * f s) / 4
  ring

def around (f : (ZMod L → Fin 2) → ℝ) : F →ₗ[ℝ] ℝ where
  toFun Q := ∑ x, Q (vec x f) (vec x f)
  map_add' _ _ := by simp [sum_add_distrib]
  map_smul' _ _ := by simp [mul_sum]

lemma around_apply (f : (ZMod L → Fin 2) → ℝ) (Q) : around f Q = ∑ x, Q (vec x f) (vec x f) := rfl

lemma around_lo (f : (ZMod L → Fin 2) → ℝ) (a Q) : around f (lo a Q) = around f (hi a Q) := by
  simp only [around_apply, lo_vec]
  --> ⊢ ∑ x, (((hi a) Q) (vec (x + ↑a) f)) (vec (x + ↑a) f) = ∑ x, (((hi a) Q) (vec x f)) (vec x f)
  exact Equiv.sum_comp (Equiv.addRight (a : ZMod L)) fun x => hi a Q (vec x f) (vec x f)

def avg (ψ : (ZMod L → Fin 2) → ℂ) (n : ℕ) : F →ₗ[ℝ] ℝ :=
  ((L : ℝ)⁻¹ • ∑ c ∈ totals (ZMod L), (around (piece c fun s => (ψ s).re) + around (piece c fun s => (ψ s).im))) ∘ₗ hi (L - n)

lemma avg_apply (ψ : (ZMod L → Fin 2) → ℂ) (n Q) : avg ψ n Q = (L : ℝ)⁻¹ * ∑ c ∈ totals (ZMod L),
    (around (piece c fun s => (ψ s).re) (hi (L - n) Q) + around (piece c fun s => (ψ s).im) (hi (L - n) Q)) := by
  simp [avg]

def ringState (ψ : (ZMod L → Fin 2) → ℂ) (hψ : IsState ψ) : State L where
  ω := avg ψ
  pos' n Q hn h := by
    --> ⊢ 0 ≤ (avg ψ n) Q
    have : ∀ c (f : (ZMod L → Fin 2) → ℝ), 0 ≤ around (piece c f) (hi (L - n) Q) := fun c f => by
      --> c : ℕ;  f : (ZMod L → Fin 2) → ℝ  ⊢ 0 ≤ (around (piece c f)) ((hi (L - n)) Q)
      simp only [around_apply, hi_apply]
      --> ⊢ 0 ≤ ∑ x, ∑ x_1 ∈ words (L - n), (Q ((post x_1) (vec x (piece c f)))) ((post x_1) (vec x (piece c f)))
      refine sum_nonneg fun x _ => sum_nonneg fun y hy => h (c - downs y) _
        ((vec_supp x _).post (by rw [mem_words.1 hy]; omega)) fun w hw => ?_
      --> x : ZMod L;  x✝ : x ∈ univ;  y : W;  hy : y ∈ words (L - n);  w : W;  hw : downs w ≠ c - downs y
      --> ⊢ (post y) (vec x (piece c f)) w = 0
      simp only [post_apply, vec, piece]
      --> ⊢ (if List.length (w ++ y) = L then if total (cfg x (w ++ y)) = c then f (cfg x (w ++ y)) else 0 else 0) = 0
      split_ifs with a b <;> try rfl
      --> a : List.length (w ++ y) = L;  b : total (cfg x (w ++ y)) = c  ⊢ f (cfg x (w ++ y)) = 0
      rw [total_cfg x a, downs_append] at b; /-> b : downs w + downs y = c -/ omega
    rw [avg_apply]
    --> ⊢ 0 ≤ (↑L)⁻¹ * ∑ c ∈ totals (ZMod L), ((around (piece c fun s => (ψ s).re)) ((hi (L - n)) Q) + (around (piece c fun s => (ψ s).im)) ((hi (L - n)) Q))
    exact mul_nonneg (by positivity) (sum_nonneg fun _ _ => add_nonneg (this _ _) (this _ _))
  lo' {m a} n Q e h := by simp only [avg_apply, hi_lo, around_lo, hi_hi, show L - m + a = L - n by omega]
  hi' {m a} n Q e h := by simp only [avg_apply, hi_hi, show a + (L - m) = L - n by omega]
  norm := by
    --> ⊢ (avg ψ 0) (one 0) = 1
    have : ∀ f : (ZMod L → Fin 2) → ℝ, ∑ c ∈ totals (ZMod L), around (piece c f) (one L) = L * ∑ s, f s * f s := fun f => by
      --> f : (ZMod L → Fin 2) → ℝ  ⊢ ∑ c ∈ totals (ZMod L), (around (piece c f)) (one L) = ↑L * ∑ s, f s * f s
      simp only [around_apply, one_vec, sum_const, card_univ, ZMod.card, nsmul_eq_mul, ← mul_sum]
      --> ⊢ ↑L * ∑ i ∈ totals (ZMod L), ∑ s, piece i f s * piece i f s = ↑L * ∑ s, f s * f s
      rw [sum_comm]; /-> ⊢ ↑L * ∑ y, ∑ x ∈ totals (ZMod L), piece x f y * piece x f y = ↑L * ∑ s, f s * f s -/ simp only [sum_piece f rfl]
    rw [avg_apply, hi_one, Nat.sub_zero, zero_add, sum_add_distrib, this, this, ← mul_add,
      inv_mul_cancel_left₀ (NeZero.ne _), ← sum_add_distrib, ← hψ]
    --> ⊢ ∑ x, ((ψ x).re * (ψ x).re + (ψ x).im * (ψ x).im) = ∑ s, ‖ψ s‖ ^ 2
    simp only [Complex.sq_norm, Complex.normSq_apply]

lemma site_ne (x : ZMod L) {d : ℕ} (h : d + 2 ≤ L) : x ≠ x + (d + 1 : ℕ) := fun e => by
  --> ⊢ False
  have := (site_inj x (i := 0) (j := d + 1) (by omega) (by omega)).1 (by rwa [Nat.cast_zero, add_zero])
  --> this : 0 = d + 1
  omega

lemma ring_pair (ψ : (ZMod L → Fin 2) → ℂ) (hψ : IsState ψ) {d : ℕ} (h : d + 2 ≤ L) :
    ∑ x : ZMod L, mean (exchange x (x + (d + 1 : ℕ))) ψ = L * (ringState ψ hψ).ω (d + 2) (pair d) := by
  change _ = _ * avg ψ _ _
  --> ⊢ ∑ x, mean (exchange x (x + ↑(d + 1))) ψ = ↑L * (avg ψ (d + 2)) (pair d)
  rw [avg_apply, mul_inv_cancel_left₀ (NeZero.ne _)]
  --> ⊢ … = ∑ c ∈ totals (ZMod L), ((around (piece c fun s => (ψ s).re)) ((hi (L - (d + 2))) (pair d)) + (around (piece c fun s => (ψ s).im)) ((hi (L - (d + 2))) (pair d)))
  simp only [around_apply, pair_vec (show d + 2 + (L - (d + 2)) = L by omega), ← sum_add_distrib]
  --> ⊢ … = ∑ x ∈ totals (ZMod L), ∑ x_1, (ex x_1 (x_1 + ↑(d + 1)) (piece x fun s => (ψ s).re) + ex x_1 (x_1 + ↑(d + 1)) (piece x fun s => (ψ s).im))
  rw [sum_comm]
  --> ⊢ … = ∑ y, ∑ x ∈ totals (ZMod L), (ex y (y + ↑(d + 1)) (piece x fun s => (ψ s).re) + ex y (y + ↑(d + 1)) (piece x fun s => (ψ s).im))
  exact sum_congr rfl fun x _ => by rw [mean_exchange (site_ne x h), sum_add_distrib, ex_piece, ex_piece]

lemma mean_ham (ψ : (ZMod L → Fin 2) → ℂ) : mean (hamiltonian L) ψ =
    ∑ x : ZMod L, mean (exchange x (x + (0 + 1 : ℕ))) ψ + secondNeighbour * ∑ x : ZMod L, mean (exchange x (x + (1 + 1 : ℕ))) ψ := by
  rw [hamiltonian, mean_sum]; /-> ⊢ ∑ x, mean (exchange x (x + 1) + secondNeighbour • exchange x (x + 2)) ψ = … -/ simp [mean_add, mean_smul, sum_add_distrib, mul_sum]

lemma ring_ground (ψ : (ZMod L → Fin 2) → ℂ) (hs : IsState ψ) (hψ : IsGroundState (hamiltonian L) ψ) :
    (ringState ψ hs).Ground ham := by
  intro c hc l hl φ hφ
  --> c : ℝ;  hc : Le 3 (ham - ((ringState ψ hs).ω 3) ham • one 3) c;  l : ℕ;  hl : l + 4 ≤ L;  φ : V
  --> hφ : Supp (l + 2) φ
  --> ⊢ 0 ≤ ((H (ham - ((ringState ψ hs).ω 3) ham • one 3) l + (4 * c) • one (l + 2)) φ) φ
  obtain ⟨m, hm⟩ : ∃ m, L = l + 2 + m + 2 := ⟨L - l - 4, by omega⟩
  have E : mean (hamiltonian L) ψ = L * (ringState ψ hs).ω 3 ham := by
    rw [mean_ham, ring_pair ψ hs (by omega), ring_pair ψ hs (by omega), ham, map_add, map_smul,
      State.hi' _ (m := 3) (a := 1) 2 _ rfl (by omega), smul_eq_mul]
    --> ⊢ ↑L * ((ringState ψ hs).ω (0 + 2)) (pair 0) + secondNeighbour * (↑L * ((ringState ψ hs).ω (1 + 2)) (pair 1)) = ↑L * (((ringState ψ hs).ω 2) (pair 0) + secondNeighbour * ((ringState ψ hs).ω 3) (pair 1))
    ring
  generalize ringState ψ hs = S at *
  --> S : State L;  hc : Le 3 (ham - (S.ω 3) ham • one 3) c;  E : mean (hamiltonian L) ψ = ↑L * (S.ω 3) ham
  --> ⊢ 0 ≤ ((H (ham - (S.ω 3) ham • one 3) l + (4 * c) • one (l + 2)) φ) φ
  have g0 : S.ω 3 (ham - S.ω 3 ham • one 3) = 0 := by simp [S.one' (n := 3) (by omega)]
  generalize S.ω 3 ham = e at *
  --> e : ℝ;  hc : Le 3 (ham - e • one 3) c;  E : mean (hamiltonian L) ψ = ↑L * e
  --> g0 : (S.ω 3) (ham - e • one 3) = 0  ⊢ 0 ≤ ((H (ham - e • one 3) l + (4 * c) • one (l + 2)) φ) φ
  have low : ∀ f : (ZMod L → Fin 2) → ℝ, 0 ≤ around f (hi (L - 3) (ham - e • one 3)) := fun f => by
    --> f : (ZMod L → Fin 2) → ℝ  ⊢ 0 ≤ (around f) ((hi (L - 3)) (ham - e • one 3))
    obtain z | p := (sum_nonneg fun s (_ : s ∈ univ) => mul_self_nonneg (f s)).eq_or_lt
    --> z : 0 = ∑ i, f i * f i
    · have z := (sum_mul_self_eq_zero_iff _ _).1 z.symm
      --> z : ∀ i ∈ univ, f i = 0
      have : ∀ x, vec x f = 0 := fun x => by ext; /-> x : ZMod L;  x✝ : W  ⊢ vec x f x✝ = 0 x✝ -/ simp [vec, z]
      simp [around_apply, this]
    --> p : 0 < ∑ i, f i * f i
    obtain ⟨t, ht⟩ : ∃ t : ℝ, t * t * ∑ s, f s * f s = 1 :=
      ⟨√(∑ s, f s * f s)⁻¹, by rw [Real.mul_self_sqrt (by positivity), inv_mul_cancel₀ p.ne']⟩
    have := hψ.2 (fun s => (t * f s : ℝ)) (by
      --> ⊢ IsState fun s => ↑(t * f s)
      rw [IsState, ← ht, mul_sum]; refine sum_congr rfl fun s _ => ?_
      --> s : ZMod L → Fin 2;  x✝ : s ∈ univ  ⊢ ‖↑(t * f s)‖ ^ 2 = t * t * (f s * f s)
      rw [Complex.norm_real, Real.norm_eq_abs, sq_abs]; /-> ⊢ (t * f s) ^ 2 = t * t * (f s * f s) -/ ring)
    --> this : mean (hamiltonian L) ψ ≤ mean (hamiltonian L) fun s => ↑(t * f s)
    have sc : ∀ x y : ZMod L, x ≠ y → mean (exchange x y) (fun s => (t * f s : ℝ)) = t * t * ex x y f := fun x y h => by
      --> x y : ZMod L;  h : x ≠ y  ⊢ (mean (exchange x y) fun s => ↑(t * f s)) = t * t * ex x y f
      simp only [mean_exchange h, Complex.ofReal_re, Complex.ofReal_im, ex, ← sum_add_distrib, mul_sum]
      --> ⊢ ∑ x_1, (t * f x_1 * (t * f (x_1 ∘ ⇑(Equiv.swap x y))) / 2 - t * f x_1 * (t * f x_1) / 4 + (0 * 0 / 2 - 0 * 0 / 4)) = ∑ i, t * t * (f i * f (i ∘ ⇑(Equiv.swap x y)) / 2 - f i * f i / 4)
      exact sum_congr rfl fun _ _ => by ring
    rw [E, mean_ham] at this
    --> this : ↑L * e ≤ (∑ x, mean (exchange x (x + ↑(0 + 1))) fun s => ↑(t * f s)) + secondNeighbour * ∑ x, mean (exchange x (x + ↑(1 + 1))) fun s => ↑(t * f s)
    simp only [sc _ _ (site_ne _ (d := 0) (by omega)), sc _ _ (site_ne _ (d := 1) (by omega)), ← mul_sum] at this
    --> this : ↑L * e ≤ t * t * ∑ i, ex i (i + ↑(0 + 1)) f + secondNeighbour * (t * t * ∑ i, ex i (i + ↑(1 + 1)) f)
    simp only [ham, map_sub, map_add, map_smul, hi_hi, hi_one, show 3 + (L - 3) = L by omega]
    --> ⊢ 0 ≤ (around f) ((hi (1 + (L - 3))) (pair 0)) + secondNeighbour • (around f) ((hi (L - 3)) (pair 1)) - e • (around f) (one L)
    simp only [around_apply, pair_vec (show 0 + 2 + (1 + (L - 3)) = L by omega),
      pair_vec (show 1 + 2 + (L - 3) = L by omega), one_vec, sum_const, card_univ, ZMod.card, nsmul_eq_mul, smul_eq_mul]
    --> ⊢ 0 ≤ ∑ x, ex x (x + ↑(0 + 1)) f + secondNeighbour * ∑ x, ex x (x + ↑(1 + 1)) f - e * (↑L * ∑ s, f s * f s)
    linear_combination (∑ s, f s * f s) * this +
      (∑ x : ZMod L, ex x (x + (0 + 1 : ℕ)) f + secondNeighbour * ∑ x : ZMod L, ex x (x + (1 + 1 : ℕ)) f) * ht
  generalize ham - e • one 3 = g at *
  --> g : F;  hc : Le 3 g c;  g0 : (S.ω 3) g = 0
  --> low : ∀ (f : (ZMod L → Fin 2) → ℝ), 0 ≤ (around f) ((hi (L - 3)) g)
  --> ⊢ 0 ≤ ((H g l + (4 * c) • one (l + 2)) φ) φ
  have cut : Pos L (hi (m + 2) (H g l) + lo (l + 2) (H g m) + (4 * c) • one L) := fun Ψ hΨ => by
    --> Ψ : V;  hΨ : Supp L Ψ  ⊢ 0 ≤ (((hi (m + 2)) (H g l) + (lo (l + 2)) (H g m) + (4 * c) • one L) Ψ) Ψ
    obtain ⟨f, rfl⟩ : ∃ f, vec (0 : ZMod L) f = Ψ := ⟨fun s => Ψ (word 0 s), by
      --> ⊢ (vec 0 fun s => Ψ (word 0 s)) = Ψ
      ext w; simp only [vec]; split_ifs with h; rw [word_cfg _ h]; /-> w : W;  h : ¬List.length w = L  ⊢ 0 = Ψ w -/ rw [hΨ w h]⟩
    --> ⊢ 0 ≤ (((hi (m + 2)) (H g l) + (lo (l + 2)) (H g m) + (4 * c) • one L) (vec 0 f)) (vec 0 f)
    let t : ℕ → ℝ := fun i => hi (L - 3) g (vec (0 + (i : ZMod L)) f) (vec (0 + (i : ZMod L)) f)
    have up : ∀ i, t i ≤ c * ∑ s, f s * f s := fun i => by
      --> i : ℕ  ⊢ t i ≤ c * ∑ s, f s * f s
      have := hc.hi (L - 3); rw [show 3 + (L - 3) = L by omega] at this
      --> this : Le L ((hi (L - 3)) g) c
      exact (this _ (vec_supp _ f)).trans_eq (by rw [one_vec])
    have a : 0 ≤ ∑ i ∈ range (l + 2 + m + 2), t i := by
      rw [← hm]; /-> ⊢ 0 ≤ ∑ i ∈ range L, t i -/ exact (low f).trans_eq (sum_sites 0 _).symm
    rw [sum_range_succ, sum_range_succ, sum_range_add, sum_range_succ, sum_range_succ] at a
    --> a : 0 ≤ ∑ x ∈ range l, t x + t l + t (l + 1) + ∑ x ∈ range m, t (l + 2 + x) + t (l + 2 + m) + t (l + 2 + m + 1)
    have e1 : hi (m + 2) (H g l) (vec 0 f) (vec 0 f) = ∑ i ∈ range l, t i := by
      simp only [H, map_sum, LinearMap.sum_apply, hi_lo, lo_vec, hi_hi]
      --> ⊢ ∑ x ∈ range l, (((hi (l - 1 - x + (m + 2) + x)) g) (vec (0 + ↑x) f)) (vec (0 + ↑x) f) = ∑ i ∈ range l, t i
      exact sum_congr rfl fun i h => by rw [show l - 1 - i + (m + 2) + i = L - 3 by have := mem_range.1 h; /-> i : ℕ;  h : i ∈ range l;  this : i < l -/ omega]
    have e2 : lo (l + 2) (H g m) (vec 0 f) (vec 0 f) = ∑ i ∈ range m, t (l + 2 + i) := by
      simp only [H, map_sum, LinearMap.sum_apply, lo_lo, lo_vec, hi_hi]
      --> ⊢ ∑ x ∈ range m, (((hi (m - 1 - x + (l + 2 + x))) g) (vec (0 + ↑(l + 2 + x)) f)) (vec (0 + ↑(l + 2 + x)) f) = ∑ i ∈ range m, t (l + 2 + i)
      exact sum_congr rfl fun i h => by rw [show m - 1 - i + (l + 2 + i) = L - 3 by have := mem_range.1 h; /-> i : ℕ;  h : i ∈ range m;  this : i < m -/ omega]
    simp only [LinearMap.add_apply, LinearMap.smul_apply, e1, e2, one_vec, smul_eq_mul]
    --> ⊢ 0 ≤ ∑ i ∈ range l, t i + ∑ i ∈ range m, t (l + 2 + i) + 4 * c * ∑ s, f s * f s
    linarith [up l, up (l + 1), up (l + 2 + m), up (l + 2 + m + 1)]
  have := S.pos (n := m + 2) (Q := (H g l φ φ + 4 * c * one (l + 2) φ φ) • one (m + 2) + one (l + 2) φ φ • H g m)
    (by omega) fun χ hχ => by
      --> χ : V;  hχ : Supp (m + 2) χ
      --> ⊢ 0 ≤ (((((H g l) φ) φ + 4 * c * ((one (l + 2)) φ) φ) • one (m + 2) + ((one (l + 2)) φ) φ • H g m) χ) χ
      let Ψ : V := fun w => φ (w.take (l + 2)) * χ (w.drop (l + 2))
      have hΨ : Supp L Ψ := fun w hw => mul_eq_zero_of_right _ (hχ _ (by simp; /-> w : W;  hw : List.length w ≠ L  ⊢ ¬List.length w - (l + 2) = m + 2 -/ omega))
      have p1 : ∀ Q, lo (l + 2) Q Ψ Ψ = one (l + 2) φ φ * Q χ χ := fun Q => by
        --> Q : F  ⊢ (((lo (l + 2)) Q) Ψ) Ψ = ((one (l + 2)) φ) φ * (Q χ) χ
        rw [lo_apply, Boot.one_apply, sum_mul]; refine wcongr fun x hx => ?_
        --> x : W;  hx : List.length x = l + 2  ⊢ (Q ((pre x) Ψ)) ((pre x) Ψ) = φ x * φ x * (Q χ) χ
        rw [show pre x Ψ = φ x • χ by ext; simp [Ψ, ← hx]]; /-> ⊢ (Q (φ x • χ)) (φ x • χ) = φ x * φ x * (Q χ) χ -/ simp [mul_assoc]
      have p2 : ∀ Q, hi (m + 2) Q Ψ Ψ = one (m + 2) χ χ * Q φ φ := fun Q => by
        --> Q : F  ⊢ (((hi (m + 2)) Q) Ψ) Ψ = ((one (m + 2)) χ) χ * (Q φ) φ
        rw [hi_apply, Boot.one_apply, sum_mul]; refine wcongr fun y hy => ?_
        --> y : W;  hy : List.length y = m + 2  ⊢ (Q ((post y) Ψ)) ((post y) Ψ) = χ y * χ y * (Q φ) φ
        rw [show post y Ψ = χ y • φ by
          ext x; by_cases hx : x.length = l + 2
          --> x : W;  hx : List.length x = l + 2  ⊢ (post y) Ψ x = (χ y • φ) x
          · simp [Ψ, ← hx, mul_comm]
          --> x : W;  hx : ¬List.length x = l + 2  ⊢ (post y) Ψ x = (χ y • φ) x
          · rw [post_apply, hΨ _ (by simp; omega)]; /-> ⊢ 0 = (χ y • φ) x -/ simp [hφ x hx]]
        --> ⊢ (Q (χ y • φ)) (χ y • φ) = χ y * χ y * (Q φ) φ
        simp [mul_assoc]
      have := cut Ψ hΨ
      --> this : 0 ≤ (((hi (m + 2)) (H g l) + (lo (l + 2)) (H g m) + (4 * c) • one L) Ψ) Ψ
      rw [show L = l + 2 + (m + 2) by omega, ← lo_one] at this
      --> this : 0 ≤ (((hi (m + 2)) (H g l) + (lo (l + 2)) (H g m) + (4 * c) • (lo (l + 2)) (one (m + 2))) Ψ) Ψ
      simp only [LinearMap.add_apply, LinearMap.smul_apply, p1, p2, smul_eq_mul] at this ⊢
      --> this : 0 ≤ ((one (m + 2)) χ) χ * ((H g l) φ) φ + ((one (l + 2)) φ) φ * ((H g m) χ) χ + 4 * c * (((one (l + 2)) φ) φ * ((one (m + 2)) χ) χ)
      --> ⊢ 0 ≤ (((H g l) φ) φ + 4 * c * ((one (l + 2)) φ) φ) * ((one (m + 2)) χ) χ + ((one (l + 2)) φ) φ * ((H g m) χ) χ
      linarith
  --> this : 0 ≤ (S.ω (m + 2)) ((((H g l) φ) φ + 4 * c * ((one (l + 2)) φ) φ) • one (m + 2) + ((one (l + 2)) φ) φ • H g m)
  simpa [S.H' (l := m) g (by omega), g0, S.one' (n := m + 2) (by omega)] using this

end
end Boot
/-! # Forms as matrices whose indices are natural numbers -/
set_option maxSynthPendingDepth 3
namespace Boot
open Finset
noncomputable section

def enc : W → ℕ
  | [] => 0
  | a :: w => a + 2 * enc w

lemma enc_append {a} {x : W} (h : x.length = a) (y : W) : enc (x ++ y) = enc x + 2 ^ a * enc y := by
  subst h; induction x with
  --> ⊢ enc ([] ++ y) = enc [] + 2 ^ [].length * enc y
  | nil => simp [enc]
  --> b : Fin 2;  x : List (Fin 2);  ih : enc (x ++ y) = enc x + 2 ^ x.length * enc y
  --> ⊢ enc (b :: x ++ y) = enc (b :: x) + 2 ^ (b :: x).length * enc y
  | cons b x ih => simp [enc, ih]; /-> ⊢ ↑b + 2 * (enc x + 2 ^ x.length * enc y) = ↑b + 2 * enc x + 2 ^ (x.length + 1) * enc y -/ ring
lemma enc_lt {a} {x : W} (h : x.length = a) : enc x < 2 ^ a := by
  subst h; induction x with
  --> ⊢ enc [] < 2 ^ [].length
  | nil => simp [enc]
  --> b : Fin 2;  x : List (Fin 2);  ih : enc x < 2 ^ x.length  ⊢ enc (b :: x) < 2 ^ (b :: x).length
  | cons b x ih => simp only [enc, List.length_cons]; /-> ⊢ ↑b + 2 * enc x < 2 ^ (x.length + 1) -/ omega
lemma low_part {A x : ℕ} (h : x < A) (y) : (x + A * y) % A = x := by simp [Nat.mod_eq_of_lt h]
lemma high_part {A x : ℕ} (h : x < A) (y) : (x + A * y) / A = y := by
  rw [Nat.add_mul_div_left _ _ (by omega), Nat.div_eq_of_lt h, zero_add]
lemma enc_mod {a} {x : W} (h : x.length = a) (y : W) : enc (x ++ y) % 2 ^ a = enc x := by
  rw [enc_append h, low_part (enc_lt h)]
lemma enc_div {a} {x : W} (h : x.length = a) (y : W) : enc (x ++ y) / 2 ^ a = enc y := by
  rw [enc_append h, high_part (enc_lt h)]
lemma enc_inj {n} {u v : W} (hu : u.length = n) (hv : v.length = n) : enc u = enc v ↔ u = v := by
  subst hv; refine ⟨fun e => ?_, congrArg _⟩
  --> hu : List.length u = List.length v;  e : enc u = enc v  ⊢ u = v
  induction u generalizing v with
  --> hu : [].length = List.length v;  e : enc [] = enc v  ⊢ [] = v
  | nil => exact (List.length_eq_zero_iff.1 hu.symm).symm
  | cons a u ih =>
    --> a : Fin 2;  u : List (Fin 2);  ih : ∀ {v : W}, u.length = List.length v → enc u = enc v → u = v
    --> hu : (a :: u).length = List.length v;  e : enc (a :: u) = enc v  ⊢ a :: u = v
    obtain _ | ⟨b, v⟩ := v
    --> hu : (a :: u).length = [].length;  e : enc (a :: u) = enc []  ⊢ a :: u = []
    · simp at hu
    --> b : Fin 2;  v : List (Fin 2);  hu : (a :: u).length = (b :: v).length
    --> e : enc (a :: u) = enc (b :: v)  ⊢ a :: u = b :: v
    simp only [enc, List.length_cons] at e hu
    --> hu : u.length + 1 = v.length + 1;  e : ↑a + 2 * enc u = ↑b + 2 * enc v
    rw [ih (v := v) (by omega) (by omega), show a = b by omega]

lemma rcongr {M : Type} [AddCommMonoid M] {n : ℕ} {f g : ℕ → M} (h : ∀ i < n, f i = g i) :
    ∑ i ∈ range n, f i = ∑ i ∈ range n, g i := sum_congr rfl fun w hw => h w (mem_range.1 hw)

lemma sum_digits (A B : ℕ) (f : ℕ → ℝ) : ∑ i ∈ range (A * B), f i = ∑ x ∈ range A, ∑ y ∈ range B, f (x + A * y) := by
  rw [sum_comm]
  induction B with
  | zero => simp
  | succ B ih => rw [Nat.mul_succ, sum_range_add, ih, sum_range_succ]; simp only [add_comm]

lemma sum_enc (n : ℕ) (f : ℕ → ℝ) : ∑ i ∈ range (2 ^ n), f i = ∑ w ∈ words n, f (enc w) := by
  induction n generalizing f with
  --> ⊢ ∑ i ∈ range (2 ^ 0), f i = ∑ w ∈ words 0, f (enc w)
  | zero => simp [enc]
  | succ n ih =>
    --> ih : ∀ (f : ℕ → ℝ), ∑ i ∈ range (2 ^ n), f i = ∑ w ∈ words n, f (enc w)
    --> ⊢ ∑ i ∈ range (2 ^ (n + 1)), f i = ∑ w ∈ words (n + 1), f (enc w)
    rw [pow_succ', sum_digits, add_comm n, sum_words_add, sum_words_one, sum_range]
    --> ⊢ ∑ i, ∑ y ∈ range (2 ^ n), f (↑i + 2 * y) = ∑ a, ∑ y ∈ words n, f (enc ([a] ++ y))
    simp only [ih, List.singleton_append, enc]

lemma sum_four (f : ℕ → ℝ) : ∑ i ∈ range 4, f i = ∑ w ∈ words 2, f (enc w) := sum_enc 2 f

lemma pre_δ {a} {x x' : W} (h : x.length = a) (h' : x'.length = a) (v) :
    pre x (δ (x' ++ v)) = if x = x' then δ v else 0 := by
  ext w; by_cases e : x = x'
  --> w : W;  e : x = x'  ⊢ (pre x) (δ (x' ++ v)) w = (if x = x' then δ v else 0) w
  · simp [δ, e]
  --> w : W;  e : ¬x = x'  ⊢ (pre x) (δ (x' ++ v)) w = (if x = x' then δ v else 0) w
  · simp only [pre_apply, δ, if_neg e]; /-> ⊢ (if x ++ w = x' ++ v then 1 else 0) = 0 w -/ exact if_neg fun c => e (List.append_inj_left c (by omega))
lemma post_δ {a} {x x' : W} (h : x.length = a) (h' : x'.length = a) (v) :
    post x (δ (v ++ x')) = if x = x' then δ v else 0 := by
  ext w; by_cases e : x = x'
  --> w : W;  e : x = x'  ⊢ (post x) (δ (v ++ x')) w = (if x = x' then δ v else 0) w
  · simp [δ, e]
  --> w : W;  e : ¬x = x'  ⊢ (post x) (δ (v ++ x')) w = (if x = x' then δ v else 0) w
  · simp only [post_apply, δ, if_neg e]; /-> ⊢ (if w ++ x = v ++ x' then 1 else 0) = 0 w -/ exact if_neg fun c => e (List.append_inj_right' c (by omega))

lemma lo_δ {a} {x : W} (h : x.length = a) (Q u χ) : lo a Q (δ (x ++ u)) χ = Q (δ u) (pre x χ) := by
  rw [lo_apply, sum_eq_single_of_mem x (mem_words.2 h), pre_δ h h, if_pos rfl]
  --> ⊢ ∀ b ∈ words a, b ≠ x → (Q ((pre b) (δ (x ++ u)))) ((pre b) χ) = 0
  intro y hy e; /-> y : W;  hy : y ∈ words a;  e : y ≠ x  ⊢ (Q ((pre y) (δ (x ++ u)))) ((pre y) χ) = 0 -/ simp [pre_δ (mem_words.1 hy) h, e]
lemma hi_δ {a} {x : W} (h : x.length = a) (Q u χ) : hi a Q (δ (u ++ x)) χ = Q (δ u) (post x χ) := by
  rw [hi_apply, sum_eq_single_of_mem x (mem_words.2 h), post_δ h h, if_pos rfl]
  --> ⊢ ∀ b ∈ words a, b ≠ x → (Q ((post b) (δ (u ++ x)))) ((post b) χ) = 0
  intro y hy e; /-> y : W;  hy : y ∈ words a;  e : y ≠ x  ⊢ (Q ((post y) (δ (u ++ x)))) ((post y) χ) = 0 -/ simp [post_δ (mem_words.1 hy) h, e]
lemma lo_δδ {a} {x x' : W} (h : x.length = a) (h' : x'.length = a) (Q u v) :
    lo a Q (δ (x ++ u)) (δ (x' ++ v)) = if x = x' then Q (δ u) (δ v) else 0 := by
  rw [lo_δ h, pre_δ h h']; /-> ⊢ (Q (δ u)) (if x = x' then δ v else 0) = if x = x' then (Q (δ u)) (δ v) else 0 -/ split_ifs <;> simp
lemma hi_δδ {a} {x x' : W} (h : x.length = a) (h' : x'.length = a) (Q u v) :
    hi a Q (δ (u ++ x)) (δ (v ++ x')) = if x = x' then Q (δ u) (δ v) else 0 := by
  rw [hi_δ h, post_δ h h']; split_ifs <;> simp

abbrev Mat := ℕ → ℕ → ℝ

def Rep (n : ℕ) (Q : F) (q : Mat) : Prop := ∀ u v : W, u.length = n → v.length = n → Q (δ u) (δ v) = q (enc u) (enc v)
def form (n : ℕ) (q : Mat) : F := mat n fun u v => q (enc u) (enc v)

lemma mat_δ {n} {u v : W} (hu : u.length = n) (hv : v.length = n) (q) : mat n q (δ u) (δ v) = q u v := by
  simp [mat_apply, δ, hu, hv]

variable {L : ℕ} (S : State L)

/-- The mean of a matrix on `n` sites. -/
def State.E (n : ℕ) (q : Mat) : ℝ := S.ω n (form n q)

lemma State.E_eq (n q) : S.E n q = ∑ u ∈ words n, ∑ v ∈ words n, q (enc u) (enc v) * S.ω n (unit u v) := by
  simp [State.E, form, mat]
lemma State.E_add (n) (p q : Mat) : S.E n (fun i j => p i j + q i j) = S.E n p + S.E n q := by
  simp only [S.E_eq, add_mul, sum_add_distrib]
lemma State.E_sub (n) (p q : Mat) : S.E n (fun i j => p i j - q i j) = S.E n p - S.E n q := by
  simp only [S.E_eq, sub_mul, sum_sub_distrib]
lemma State.E_mul (n) (c : ℝ) (q : Mat) : S.E n (fun i j => c * q i j) = c * S.E n q := by
  simp only [S.E_eq, mul_sum, mul_assoc]
lemma State.E_zero (n) : S.E n (fun _ _ => 0) = 0 := by simp [S.E_eq]
lemma State.E_sum (n R) (q : ℕ → Mat) : S.E n (fun i j => ∑ r ∈ range R, q r i j) = ∑ r ∈ range R, S.E n (q r) := by
  induction R with
  --> ⊢ (S.E n fun i j => ∑ r ∈ range 0, q r i j) = ∑ r ∈ range 0, S.E n (q r)
  | zero => simp [S.E_zero]
  --> ih : (S.E n fun i j => ∑ r ∈ range R, q r i j) = ∑ r ∈ range R, S.E n (q r)
  --> ⊢ (S.E n fun i j => ∑ r ∈ range (R + 1), q r i j) = ∑ r ∈ range (R + 1), S.E n (q r)
  | succ R ih => simp only [sum_range_succ, S.E_add, ih]
lemma State.E_congr {n} {p q : Mat} (h : ∀ i < 2 ^ n, ∀ j < 2 ^ n, p i j = q i j) : S.E n p = S.E n q := by
  simp only [S.E_eq]; /-> ⊢ ∑ u ∈ words n, ∑ v ∈ words n, p (enc u) (enc v) * (S.ω n) (unit u v) = ∑ u ∈ words n, ∑ v ∈ words n, q (enc u) (enc v) * (S.ω n) (unit u v) -/ exact wcongr fun u hu => wcongr fun v hv => by rw [h _ (enc_lt hu) _ (enc_lt hv)]

lemma State.rep {n Q q} (hn : n ≤ L) (h : Rep n Q q) : S.ω n Q = S.E n q := S.congr hn fun φ hφ => by
  --> ⊢ (Q φ) φ = ((form n q) φ) φ
  rw [form, mat_apply, hφ.left]; refine wcongr fun u hu => ?_
  --> u : W;  hu : List.length u = n  ⊢ φ u * (Q (δ u)) φ = ∑ v ∈ words n, q (enc u) (enc v) * (φ u * φ v)
  rw [hφ.right, mul_sum]; /-> ⊢ ∑ i ∈ words n, φ u * (φ i * (Q (δ u)) (δ i)) = ∑ v ∈ words n, q (enc u) (enc v) * (φ u * φ v) -/ exact wcongr fun v hv => by rw [h u v hu hv]; /-> v : W;  hv : List.length v = n  ⊢ φ u * (φ v * q (enc u) (enc v)) = q (enc u) (enc v) * (φ u * φ v) -/ ring

lemma State.E_hi {m n} (h : n ≤ m) (hm : m ≤ L) {P} (hP : P = 2 ^ n) (q : Mat) :
    S.E m (fun i j => if i / P = j / P then q (i % P) (j % P) else 0) = S.E n q := by
  obtain ⟨a, rfl⟩ := Nat.exists_eq_add_of_le h
  --> a : ℕ;  h : n ≤ n + a;  hm : n + a ≤ L
  --> ⊢ (S.E (n + a) fun i j => if i / P = j / P then q (i % P) (j % P) else 0) = S.E n q
  refine (S.rep hm fun u v h1 h2 => ?_).symm.trans (S.hi' n _ rfl hm)
  --> u v : W;  h1 : List.length u = n + a;  h2 : List.length v = n + a
  --> ⊢ (((hi a) (form n q)) (δ u)) (δ v) = if enc u / P = enc v / P then q (enc u % P) (enc v % P) else 0
  obtain ⟨u, x, hu, hx, rfl⟩ := split2 h1
  --> x : W;  hu : List.length u = n;  hx : List.length x = a;  h1 : List.length (u ++ x) = n + a
  --> ⊢ (((hi a) (form n q)) (δ (u ++ x))) (δ v) = if enc (u ++ x) / P = enc v / P then q (enc (u ++ x) % P) (enc v % P) else 0
  obtain ⟨v, y, hv, hy, rfl⟩ := split2 h2
  --> y : W;  hv : List.length v = n;  hy : List.length y = a;  h2 : List.length (v ++ y) = n + a
  --> ⊢ (((hi a) (form n q)) (δ (u ++ x))) (δ (v ++ y)) = if enc (u ++ x) / P = enc (v ++ y) / P then q (enc (u ++ x) % P) (enc (v ++ y) % P) else 0
  simp only [hP, hi_δδ hx hy, enc_div hu, enc_div hv, enc_mod hu, enc_mod hv, enc_inj hx hy, form, mat_δ hu hv]

lemma State.E_lo {n} (hm : n + 1 ≤ L) (q : Mat) :
    S.E (n + 1) (fun i j => if i % 2 = j % 2 then q (i / 2) (j / 2) else 0) = S.E n q := by
  refine (S.rep hm fun u v h1 h2 => ?_).symm.trans (S.lo' n _ (add_comm n 1) hm)
  --> u v : W;  h1 : List.length u = n + 1;  h2 : List.length v = n + 1
  --> ⊢ (((lo 1) (form n q)) (δ u)) (δ v) = if enc u % 2 = enc v % 2 then q (enc u / 2) (enc v / 2) else 0
  obtain ⟨x, u, hx, hu, rfl⟩ := split2 (h1.trans (add_comm _ _))
  --> x : W;  hx : List.length x = 1;  hu : List.length u = n;  h1 : List.length (x ++ u) = n + 1
  --> ⊢ (((lo 1) (form n q)) (δ (x ++ u))) (δ v) = if enc (x ++ u) % 2 = enc v % 2 then q (enc (x ++ u) / 2) (enc v / 2) else 0
  obtain ⟨y, v, hy, hv, rfl⟩ := split2 (h2.trans (add_comm _ _))
  --> y : W;  hy : List.length y = 1;  hv : List.length v = n;  h2 : List.length (y ++ v) = n + 1
  --> ⊢ (((lo 1) (form n q)) (δ (x ++ u))) (δ (y ++ v)) = if enc (x ++ u) % 2 = enc (y ++ v) % 2 then q (enc (x ++ u) / 2) (enc (y ++ v) / 2) else 0
  change _ = if _ % 2 ^ 1 = _ % 2 ^ 1 then q (_ / 2 ^ 1) (_ / 2 ^ 1) else 0
  --> ⊢ … = if enc (x ++ u) % 2 ^ 1 = enc (y ++ v) % 2 ^ 1 then q (enc (x ++ u) / 2 ^ 1) (enc (y ++ v) / 2 ^ 1) else 0
  simp only [lo_δδ hx hy, enc_div hx, enc_div hy, enc_mod hx, enc_mod hy, enc_inj hx hy, form, mat_δ hu hv]

def ind (i j : ℕ) : ℝ := if i = j then 1 else 0

def pairM (P : ℕ) : Mat := fun i j =>
  (if i % 2 = j / 2 / P ∧ i / 2 % P = j / 2 % P ∧ i / 2 / P = j % 2 then 1 else 0) / 2 - ind i j / 4

lemma State.pair' {d} (h : d + 2 ≤ L) : S.ω (d + 2) (pair d) = S.E (d + 2) (pairM (2 ^ d)) := by
  have ends : ∀ w : W, w.length = d + 2 → ∃ (a : Fin 2) (m : W) (b : Fin 2), m.length = d ∧ w = a :: (m ++ [b]) ∧
      enc w % 2 = a ∧ enc w / 2 % 2 ^ d = enc m ∧ enc w / 2 / 2 ^ d = b := fun w hw => by
    --> w : W;  hw : List.length w = d + 2
    --> ⊢ ∃ a m b, List.length m = d ∧ w = a :: (m ++ [b]) ∧ enc w % 2 = ↑a ∧ enc w / 2 % 2 ^ d = enc m ∧ enc w / 2 / 2 ^ d = ↑b
    obtain _ | ⟨a, w⟩ := w
    --> hw : [].length = d + 2
    --> ⊢ ∃ a m b, List.length m = d ∧ [] = a :: (m ++ [b]) ∧ enc [] % 2 = ↑a ∧ enc [] / 2 % 2 ^ d = enc m ∧ enc [] / 2 / 2 ^ d = ↑b
    · simp at hw
    --> a : Fin 2;  w : List (Fin 2);  hw : (a :: w).length = d + 2
    --> ⊢ ∃ a_1 m b, List.length m = d ∧ a :: w = a_1 :: (m ++ [b]) ∧ enc (a :: w) % 2 = ↑a_1 ∧ enc (a :: w) / 2 % 2 ^ d = enc m ∧ enc (a :: w) / 2 / 2 ^ d = ↑b
    obtain ⟨m, y, hm, hy, rfl⟩ := split2 (a := d) (b := 1) (w := w) (by simpa using hw)
    --> m y : W;  hm : List.length m = d;  hy : List.length y = 1;  hw : (a :: (m ++ y)).length = d + 2
    --> ⊢ ∃ a_1 m_1 b, List.length m_1 = d ∧ a :: (m ++ y) = a_1 :: (m_1 ++ [b]) ∧ enc (a :: (m ++ y)) % 2 = ↑a_1 ∧ enc (a :: (m ++ y)) / 2 % 2 ^ d = enc m_1 ∧ enc (a :: (m ++ y)) / 2 / 2 ^ d = ↑b
    obtain ⟨b, rfl⟩ := List.length_eq_one_iff.1 hy
    --> b : Fin 2;  hy : [b].length = 1;  hw : (a :: (m ++ [b])).length = d + 2
    --> ⊢ ∃ a_1 m_1 b_1, List.length m_1 = d ∧ a :: (m ++ [b]) = a_1 :: (m_1 ++ [b_1]) ∧ enc (a :: (m ++ [b])) % 2 = ↑a_1 ∧ enc (a :: (m ++ [b])) / 2 % 2 ^ d = enc m_1 ∧ enc (a :: (m ++ [b])) / 2 / 2 ^ d = ↑b_1
    refine ⟨a, m, b, hm, rfl, low_part a.2 _, ?_⟩
    --> ⊢ enc (a :: (m ++ [b])) / 2 % 2 ^ d = enc m ∧ enc (a :: (m ++ [b])) / 2 / 2 ^ d = ↑b
    rw [enc, high_part a.2, enc_mod hm, enc_div hm]; /-> ⊢ enc m = enc m ∧ enc [b] = ↑b -/ simp [enc]
  refine S.rep h fun u v hu hv => ?_
  --> u v : W;  hu : List.length u = d + 2;  hv : List.length v = d + 2
  --> ⊢ ((pair d) (δ u)) (δ v) = pairM (2 ^ d) (enc u) (enc v)
  have e1 : one (d + 2) (δ u) (δ v) = ind (enc u) (enc v) := by simp [one_apply, δ, hv, ind, enc_inj hu hv, eq_comm]
  simp only [pair, LinearMap.sub_apply, LinearMap.smul_apply, e1, pairM, smul_eq_mul, one_div_mul_eq_div]
  --> ⊢ ((swp d) (δ u)) (δ v) / 2 - ind (enc u) (enc v) / 4 = (if enc u % 2 = enc v / 2 / 2 ^ d ∧ enc u / 2 % 2 ^ d = enc v / 2 % 2 ^ d ∧ enc u / 2 / 2 ^ d = enc v % 2 then 1 else 0) / 2 - ind (enc u) (enc v) / 4
  congr 2
  --> ⊢ ((swp d) (δ u)) (δ v) = if … then 1 else 0
  obtain ⟨a, m, b, hm, rfl, p1, p2, p3⟩ := ends u hu
  --> a : Fin 2;  m : W;  b : Fin 2;  hm : List.length m = d;  hu : (a :: (m ++ [b])).length = d + 2
  --> e1 : ((one (d + 2)) (δ (a :: (m ++ [b])))) (δ v) = ind (enc (a :: (m ++ [b]))) (enc v)
  --> p1 : enc (a :: (m ++ [b])) % 2 = ↑a;  p2 : enc (a :: (m ++ [b])) / 2 % 2 ^ d = enc m
  --> p3 : enc (a :: (m ++ [b])) / 2 / 2 ^ d = ↑b
  --> ⊢ ((swp d) (δ (a :: (m ++ [b])))) (δ v) = if enc (a :: (m ++ [b])) % 2 = enc v / 2 / 2 ^ d ∧ enc (a :: (m ++ [b])) / 2 % 2 ^ d = enc v / 2 % 2 ^ d ∧ enc (a :: (m ++ [b])) / 2 / 2 ^ d = enc v % 2 then 1 else 0
  obtain ⟨a', m', b', hm', rfl, q1, q2, q3⟩ := ends v hv
  --> a' : Fin 2;  m' : W;  b' : Fin 2;  hm' : List.length m' = d;  hv : (a' :: (m' ++ [b'])).length = d + 2
  --> e1 : … (δ (a' :: (m' ++ [b']))) = ind (enc (a :: (m ++ [b]))) (enc (a' :: (m' ++ [b'])))
  --> q1 : enc (a' :: (m' ++ [b'])) % 2 = ↑a';  q2 : enc (a' :: (m' ++ [b'])) / 2 % 2 ^ d = enc m'
  --> q3 : enc (a' :: (m' ++ [b'])) / 2 / 2 ^ d = ↑b'
  --> ⊢ ((swp d) (δ (a :: (m ++ [b])))) (δ (a' :: (m' ++ [b']))) = if enc (a :: (m ++ [b])) % 2 = enc (a' :: (m' ++ [b'])) / 2 / 2 ^ d ∧ enc (a :: (m ++ [b])) / 2 % 2 ^ d = enc (a' :: (m' ++ [b'])) / 2 % 2 ^ d ∧ enc (a :: (m ++ [b])) / 2 / 2 ^ d = enc (a' :: (m' ++ [b'])) % 2 then 1 else 0
  simp only [p1, p2, p3, q1, q2, q3, enc_inj hm hm', Fin.val_inj]
  --> ⊢ ((swp d) (δ (a :: (m ++ [b])))) (δ (a' :: (m' ++ [b']))) = if a = b' ∧ m = m' ∧ b = a' then 1 else 0
  rw [swp_apply, Fintype.sum_eq_single a, sum_eq_single_of_mem m (mem_words.2 hm), Fintype.sum_eq_single b]
  --> ⊢ δ (a :: (m ++ [b])) (a :: (m ++ [b])) * δ (a' :: (m' ++ [b'])) (b :: (m ++ [a])) = …
  · simp [δ]; congr 1; apply propext; /-> ⊢ b = a' ∧ m = m' ∧ a = b' ↔ a = b' ∧ m = m' ∧ b = a' -/ tauto
  --> ⊢ ∀ (x : Fin 2), x ≠ b → δ (a :: (m ++ [b])) (a :: (m ++ [x])) * δ (a' :: (m' ++ [b'])) (x :: (m ++ [a])) = 0
  all_goals intros; simp [δ, *]

/-- Exchanges the first of three spins with the second or the third. -/
def sw (d i : ℕ) : ℕ := if d = 0 then i / 2 % 2 + 2 * (i % 2) + 4 * (i / 4) else i / 4 + 2 * (i / 2 % 2) + 4 * (i % 2)
def mv (d x u : ℕ) : ℕ := u % 2 ^ x + 2 ^ x * (sw d (u / 2 ^ x % 8) + 8 * (u / 2 ^ x / 8))
def act (J : ℝ) (l : ℕ) (f : ℕ → ℝ) (u : ℕ) : ℝ :=
  ∑ x ∈ range l, (f (mv 0 x u) / 2 + J / 2 * f (mv 1 x u) - (1 + J) / 4 * f u)
def Hm (J : ℝ) (l : ℕ) : Mat := fun i j => act J l (fun v => ind v j) i
def vecOf (n : ℕ) (f : ℕ → ℝ) : V := fun w => if w.length = n then f (enc w) else 0

lemma H_act {l} {u : W} (hu : u.length = l + 2) (f) :
    H ham l (δ u) (vecOf (l + 2) f) = act secondNeighbour l f (enc u) := by
  simp only [H, LinearMap.sum_apply, act]
  --> ⊢ ∑ d ∈ range l, (((lo d) ((hi (l - 1 - d)) ham)) (δ u)) (vecOf (l + 2) f) = ∑ x ∈ range l, (f (mv 0 x (enc u)) / 2 + secondNeighbour / 2 * f (mv 1 x (enc u)) - (1 + secondNeighbour) / 4 * f (enc u))
  refine rcongr fun i hi => ?_
  --> i : ℕ;  hi : i < l
  --> ⊢ (((lo i) ((Boot.hi (l - 1 - i)) ham)) (δ u)) (vecOf (l + 2) f) = f (mv 0 i (enc u)) / 2 + secondNeighbour / 2 * f (mv 1 i (enc u)) - …
  obtain ⟨x, z, hx, hz, rfl⟩ := split2 (w := u) (a := i) (b := 3 + (l - 1 - i)) (by omega)
  --> x z : W;  hx : List.length x = i;  hz : List.length z = 3 + (l - 1 - i)
  --> hu : List.length (x ++ z) = l + 2
  --> ⊢ (… (δ (x ++ z))) (vecOf (l + 2) f) = f (mv 0 i (enc (x ++ z))) / 2 + secondNeighbour / 2 * f (mv 1 i (enc (x ++ z))) - (1 + secondNeighbour) / 4 * f (enc (x ++ z))
  obtain ⟨m, y, hm, hy, rfl⟩ := split2 hz
  --> m y : W;  hm : List.length m = 3;  hy : List.length y = l - 1 - i
  --> hz : List.length (m ++ y) = 3 + (l - 1 - i);  hu : List.length (x ++ (m ++ y)) = l + 2
  --> ⊢ (… (δ (x ++ (m ++ y)))) (vecOf (l + 2) f) = f (mv 0 i (enc (x ++ (m ++ y)))) / 2 + secondNeighbour / 2 * f (mv 1 i (enc (x ++ (m ++ y)))) - (1 + secondNeighbour) / 4 * f (enc (x ++ (m ++ y)))
  have e : post y (pre x (vecOf (l + 2) f)) = vecOf 3 fun t => f (enc x + 2 ^ i * (t + 8 * enc y)) := by
    ext w; simp only [post_apply, pre_apply, vecOf]
    --> w : W
    --> ⊢ (if List.length (x ++ (w ++ y)) = l + 2 then f (enc (x ++ (w ++ y))) else 0) = if List.length w = 3 then f (enc x + 2 ^ i * (enc w + 8 * enc y)) else 0
    by_cases hw : w.length = 3
    --> hw : List.length w = 3
    · rw [if_pos hw, if_pos (by simp; omega), enc_append hx, enc_append hw]; /-> ⊢ f (enc x + 2 ^ i * (enc w + 2 ^ 3 * enc y)) = f (enc x + 2 ^ i * (enc w + 8 * enc y)) -/ rfl
    --> hw : ¬List.length w = 3
    · rw [if_neg hw, if_neg (by simp; /-> ⊢ ¬List.length x + (List.length w + List.length y) = l + 2 -/ omega)]
  have a : enc (m ++ y) % 8 = _ := enc_mod hm y
  --> a : enc (m ++ y) % 8 = enc m
  have b : enc (m ++ y) / 8 = _ := enc_div hm y
  --> b : enc (m ++ y) / 8 = enc y
  have c : ∀ g : ℕ → ℝ, ham (δ m) (vecOf 3 g) =
      g (sw 0 (enc m)) / 2 + secondNeighbour / 2 * g (sw 1 (enc m)) - (1 + secondNeighbour) / 4 * g (enc m) := fun g => by
    --> g : ℕ → ℝ
    --> ⊢ (ham (δ m)) (vecOf 3 g) = g (sw 0 (enc m)) / 2 + secondNeighbour / 2 * g (sw 1 (enc m)) - (1 + secondNeighbour) / 4 * g (enc m)
    have o : one 3 (δ m) (vecOf 3 g) = vecOf 3 g m := by simp [one_apply, δ, hm]
    obtain ⟨p, q, r, rfl⟩ := List.length_eq_three.1 hm
    --> p q r : Fin 2;  hm : [p, q, r].length = 3;  hz : List.length ([p, q, r] ++ y) = 3 + (l - 1 - i)
    --> hu : List.length (x ++ ([p, q, r] ++ y)) = l + 2;  a : enc ([p, q, r] ++ y) % 8 = enc [p, q, r]
    --> b : enc ([p, q, r] ++ y) / 8 = enc y;  o : ((one 3) (δ [p, q, r])) (vecOf 3 g) = vecOf 3 g [p, q, r]
    --> ⊢ (ham (δ [p, q, r])) (vecOf 3 g) = g (sw 0 (enc [p, q, r])) / 2 + secondNeighbour / 2 * g (sw 1 (enc [p, q, r])) - (1 + secondNeighbour) / 4 * g (enc [p, q, r])
    simp only [ham, pair, map_sub, map_smul, hi_one, LinearMap.add_apply, LinearMap.sub_apply, LinearMap.smul_apply,
      hi_apply, swp_apply, sum_words_one, Nat.reduceAdd, o]
    --> ⊢ (1 / 2) • ∑ a, ∑ a_1, ∑ m ∈ words 0, ∑ b, (post [a]) (δ [p, q, r]) (a_1 :: (m ++ [b])) * (post [a]) (vecOf 3 g) (b :: (m ++ [a_1])) - (1 / 4) • vecOf 3 g [p, q, r] + secondNeighbour • ((1 / 2) • ∑ x, ∑ a, ∑ b, δ [p, q, r] (x :: ([a] ++ [b])) * vecOf 3 g (b :: ([a] ++ [x])) - (1 / 4) • vecOf 3 g [p, q, r]) = …
    fin_cases p <;> fin_cases q <;> fin_cases r <;> simp [δ, vecOf, enc, sw] <;> ring
  rw [lo_δ hx, hi_δ hy, e, c]
  --> ⊢ f (enc x + 2 ^ i * (sw 0 (enc m) + 8 * enc y)) / 2 + secondNeighbour / 2 * f (enc x + 2 ^ i * (sw 1 (enc m) + 8 * enc y)) - (1 + secondNeighbour) / 4 * f (enc x + 2 ^ i * (enc m + 8 * enc y)) = …
  simp only [mv, enc_mod hx, enc_div hx, a, b]
  --> ⊢ … = f (enc x + 2 ^ i * (sw 0 (enc m) + 8 * enc y)) / 2 + secondNeighbour / 2 * f (enc x + 2 ^ i * (sw 1 (enc m) + 8 * enc y)) - …
  rw [enc_append hx, enc_append hm]; /-> ⊢ … = … - (1 + secondNeighbour) / 4 * f (enc x + 2 ^ i * (enc m + 2 ^ 3 * enc y)) -/ rfl

lemma H_rep (l) : Rep (l + 2) (H ham l) (Hm secondNeighbour l) := fun u v hu hv => by
  --> ⊢ ((H ham l) (δ u)) (δ v) = Hm secondNeighbour l (enc u) (enc v)
  rw [Hm, ← H_act hu]; congr 1; ext w
  --> w : W  ⊢ δ v w = vecOf (l + 2) (fun v_1 => ind v_1 (enc v)) w
  by_cases hw : w.length = l + 2
  --> hw : List.length w = l + 2
  · simp [δ, vecOf, hw, ind, enc_inj hw hv]
  --> hw : ¬List.length w = l + 2
  · simp [δ, vecOf, hw]; rintro rfl; /-> hv : List.length w = l + 2  ⊢ False -/ exact hw hv

lemma State.energy (h : 3 ≤ L) : S.ω 3 ham = S.E 3 (Hm secondNeighbour 1) := by
  rw [← S.rep h (H_rep 1)]; /-> ⊢ (S.ω 3) ham = (S.ω 3) (H ham 1) -/ simp [H]

def onWords (a : Mat) : W → W → ℝ := fun u m => a (enc u) (enc m)

lemma app_δ {a n} {x m : W} (hx : x.length = a) (hm : m.length = n) (s k y) :
    app a n s k (δ (x ++ (m ++ y))) = ∑ u ∈ words s, k u m • δ (x ++ (u ++ y)) := by
  have inj : ∀ {x x' : W} (y y' : W), x.length = x'.length → (x ++ y = x' ++ y' ↔ x = x' ∧ y = y') :=
    fun _ _ h => ⟨fun e => List.append_inj e h, fun e => by rw [e.1, e.2]⟩
  ext w; rw [Finset.sum_apply]
  --> w : W  ⊢ (app a n s k) (δ (x ++ (m ++ y))) w = ∑ c ∈ words s, (k c m • δ (x ++ (c ++ y))) w
  obtain l | ⟨x', u', y', hx', hu', rfl⟩ := cases3 a s w
  --> l : List.length w < a + s
  · rw [app_short l, sum_eq_zero]; intro u hu; simp [δ] at hu ⊢; rintro rfl; simp at l; /-> u : W;  hu : List.length u = s;  l : List.length x + (List.length u + List.length y) < a + s  ⊢ k u m = 0 -/ omega
  --> x' u' y' : W;  hx' : List.length x' = a;  hu' : List.length u' = s
  --> ⊢ (app a n s k) (δ (x ++ (m ++ y))) (x' ++ (u' ++ y')) = ∑ c ∈ words s, (k c m • δ (x ++ (c ++ y))) (x' ++ (u' ++ y'))
  rw [app_eval _ hx' hu', sum_eq_single_of_mem m (mem_words.2 hm), sum_eq_single_of_mem u' (mem_words.2 hu')]
  --> ⊢ k u' m * δ (x ++ (m ++ y)) (x' ++ (m ++ y')) = (k u' m • δ (x ++ (u' ++ y))) (x' ++ (u' ++ y'))
  · simp [δ, inj _ _ (hx'.trans hx.symm)]
  --> ⊢ ∀ b ∈ words s, b ≠ u' → (k b m • δ (x ++ (b ++ y))) (x' ++ (u' ++ y')) = 0
  · intro u hu e; /-> u : W;  hu : u ∈ words s;  e : u ≠ u'  ⊢ (k u m • δ (x ++ (u ++ y))) (x' ++ (u' ++ y')) = 0 -/ simp [δ, inj _ _ (hx'.trans hx.symm), inj _ _ (hu'.trans (mem_words.1 hu).symm), e.symm]
  --> ⊢ ∀ b ∈ words n, b ≠ m → k u' b * δ (x ++ (m ++ y)) (x' ++ (b ++ y')) = 0
  · intro u hu e; /-> u : W;  hu : u ∈ words n;  e : u ≠ m  ⊢ k u' u * δ (x ++ (m ++ y)) (x' ++ (u ++ y')) = 0 -/ simp [δ, inj _ _ (hx'.trans hx.symm), inj _ _ ((mem_words.1 hu).trans hm.symm), e]

lemma sum_form (Q : F) (n) (a b : W → ℝ) (p q : W → V) : Q (∑ u ∈ words n, a u • p u) (∑ v ∈ words n, b v • q v) =
    ∑ u ∈ words n, ∑ v ∈ words n, Q (p u) (q v) * (a u * b v) := by
  rw [map_sum Q, LinearMap.sum_apply]; simp only [map_sum]
  --> ⊢ ∑ x ∈ words n, ∑ x_1 ∈ words n, (Q (a x • p x)) (b x_1 • q x_1) = …
  exact wcongr fun _ _ => wcongr fun _ _ => by simp; /-> x✝³ : W;  x✝² : List.length x✝³ = n;  x✝¹ : W;  x✝ : List.length x✝¹ = n  ⊢ b x✝¹ * (a x✝³ * (Q (p x✝³)) (q x✝¹)) = (Q (p x✝³)) (q x✝¹) * (a x✝³ * b x✝¹) -/ ring

/-- `a† H b` for matrices from `n` sites to `s + 2` sites, moved onto `n + 2` sites. -/
def KM (n s : ℕ) (a b : Mat) : Mat := fun i j =>
  (∑ p ∈ range 4, ∑ q ∈ range 4, Hm secondNeighbour 2 (i % 4 + 4 * p) (j % 4 + 4 * q) *
    ∑ u ∈ range (2 ^ s), a (p + 4 * u) (i / 4) * b (q + 4 * u) (j / 4)) +
  (if i / 2 ^ n = j / 2 ^ n then
    ∑ u ∈ range (2 ^ (s + 2)), a u (i % 2 ^ n) * act secondNeighbour s (fun v => b v (j % 2 ^ n)) u else 0) +
  ∑ p ∈ range 4, ∑ q ∈ range 4, Hm secondNeighbour 2 (p + 4 * (i / 2 ^ n)) (q + 4 * (j / 2 ^ n)) *
    ∑ u ∈ range (2 ^ s), a (u + 2 ^ s * p) (i % 2 ^ n) * b (u + 2 ^ s * q) (j % 2 ^ n)

lemma enc_two {x : W} (h : x.length = 2) (y) : enc (x ++ y) = enc x + 4 * enc y := enc_append h y
lemma lt_four {x : W} (h : x.length = 2) : enc x < 4 := enc_lt h

lemma State.sand_eq {n} (hn : n + 4 ≤ L) (s a b) :
    S.ω (n + 4) (sand ham n (s + 2) (onWords a) (onWords b)) = S.E (n + 2) (KM n s a b) := by
  let P := fun c => pull (app c n (s + 2) (onWords a)) (app c n (s + 2) (onWords b))
  have l : ∀ Q, S.ω (n + 4) (P 2 (lo 2 Q)) = S.ω (n + 2) (P 0 Q) := fun Q => by
    --> Q : F  ⊢ (S.ω (n + 4)) ((P 2) ((lo 2) Q)) = (S.ω (n + 2)) ((P 0) Q)
    rw [← S.lo' (a := 2) (n + 2) _ (by omega) hn]
    --> ⊢ (S.ω (n + 4)) ((P 2) ((lo 2) Q)) = (S.ω (n + 4)) ((lo 2) ((P 0) Q))
    refine S.congr hn fun φ _ => ?_
    --> φ : V;  x✝ : Supp (n + 4) φ  ⊢ (((P 2) ((lo 2) Q)) φ) φ = (((lo 2) ((P 0) Q)) φ) φ
    simp only [P, pull_apply, lo_apply]
    --> ⊢ ∑ x ∈ words 2, (Q ((pre x) ((app 2 n (s + 2) (onWords a)) φ))) ((pre x) ((app 2 n (s + 2) (onWords b)) φ)) = ∑ x ∈ words 2, (Q ((app 0 n (s + 2) (onWords a)) ((pre x) φ))) ((app 0 n (s + 2) (onWords b)) ((pre x) φ))
    exact wcongr fun x hx => by rw [← pre_app (a := 0) hx, ← pre_app (a := 0) hx]
  have r : ∀ c m Q, m = c + n → m + 2 ≤ L → S.ω (m + 2) (P c (hi 2 Q)) = S.ω m (P c Q) := fun c m Q e h => by
    --> c m : ℕ;  Q : F;  e : m = c + n;  h : m + 2 ≤ L
    --> ⊢ (S.ω (m + 2)) ((P c) ((hi 2) Q)) = (S.ω m) ((P c) Q)
    rw [← S.hi' m _ rfl h]
    --> ⊢ (S.ω (m + 2)) ((P c) ((hi 2) Q)) = (S.ω (m + 2)) ((hi 2) ((P c) Q))
    refine S.congr h fun φ hφ => ?_
    --> φ : V;  hφ : Supp (m + 2) φ  ⊢ (((P c) ((hi 2) Q)) φ) φ = (((hi 2) ((P c) Q)) φ) φ
    simp only [P, pull_apply, hi_apply]
    --> ⊢ ∑ x ∈ words 2, (Q ((post x) ((app c n (s + 2) (onWords a)) φ))) ((post x) ((app c n (s + 2) (onWords b)) φ)) = ∑ x ∈ words 2, (Q ((app c n (s + 2) (onWords a)) ((post x) φ))) ((app c n (s + 2) (onWords b)) ((post x) φ))
    exact wcongr fun x hx => by rw [post_app hφ (by omega), post_app hφ (by omega)]
  have e : H ham (s + 2 + 2) = hi 2 (hi s (H ham 2)) + lo 2 (hi 2 (H ham s) + lo s (H ham 2)) := by
    rw [← H_add, hi_hi, ← H_add, add_comm]
  change S.ω _ (P 2 _) = _
  --> ⊢ (S.ω (n + 4)) ((P 2) (H ham (s + 2 + 2))) = S.E (n + 2) (KM n s a b)
  rw [e, map_add, map_add, l, map_add, map_add, r 0 n _ (by omega) (by omega), r 2 (n + 2) _ (by omega) hn, ← add_assoc]
  --> ⊢ (S.ω (n + 2)) ((P 2) ((hi s) (H ham 2))) + (S.ω n) ((P 0) (H ham s)) + (S.ω (n + 2)) ((P 0) ((lo s) (H ham 2))) = S.E (n + 2) (KM n s a b)
  unfold KM
  rw [S.E_add, S.E_add, S.E_hi (n := n) (by omega) (by omega) rfl
    fun i j => ∑ u ∈ range (2 ^ (s + 2)), a u i * act secondNeighbour s (fun v => b v j) u]
  refine congrArg₂ _ (congrArg₂ _ ?_ ?_) ?_ <;> refine S.rep (by omega) fun w w' hw hw' => ?_ <;> simp only [P, pull_apply]
  --> w w' : W;  hw : List.length w = n + 2;  hw' : List.length w' = n + 2
  --> ⊢ (((hi s) (H ham 2)) ((app 2 n (s + 2) (onWords a)) (δ w))) ((app 2 n (s + 2) (onWords b)) (δ w')) = ∑ p ∈ range 4, ∑ q ∈ range 4, Hm secondNeighbour 2 (enc w % 4 + 4 * p) (enc w' % 4 + 4 * q) * ∑ u ∈ range (2 ^ s), a (p + 4 * u) (enc w / 4) * b (q + 4 * u) (enc w' / 4)
  · obtain ⟨x, m, hx, hm, rfl⟩ := split2 (hw.trans (add_comm _ _))
    --> x m : W;  hx : List.length x = 2;  hm : List.length m = n;  hw : List.length (x ++ m) = n + 2
    --> ⊢ (((hi s) (H ham 2)) ((app 2 n (s + 2) (onWords a)) (δ (x ++ m)))) … = ∑ p ∈ range 4, ∑ q ∈ range 4, Hm secondNeighbour 2 (enc (x ++ m) % 4 + 4 * p) (enc w' % 4 + 4 * q) * ∑ u ∈ range (2 ^ s), a (p + 4 * u) (enc (x ++ m) / 4) * b (q + 4 * u) (enc w' / 4)
    obtain ⟨x', m', hx', hm', rfl⟩ := split2 (hw'.trans (add_comm _ _))
    --> x' m' : W;  hx' : List.length x' = 2;  hm' : List.length m' = n;  hw' : List.length (x' ++ m') = n + 2
    --> ⊢ … ((app 2 n (s + 2) (onWords b)) (δ (x' ++ m'))) = ∑ p ∈ range 4, ∑ q ∈ range 4, Hm secondNeighbour 2 (enc (x ++ m) % 4 + 4 * p) (enc (x' ++ m') % 4 + 4 * q) * ∑ u ∈ range (2 ^ s), a (p + 4 * u) (enc (x ++ m) / 4) * b (q + 4 * u) (enc (x' ++ m') / 4)
    have a1 := app_δ hx hm (s + 2) (onWords a) []
    --> a1 : (app 2 n (s + 2) (onWords a)) (δ (x ++ (m ++ []))) = ∑ u ∈ words (s + 2), onWords a u m • δ (x ++ (u ++ []))
    have a2 := app_δ hx' hm' (s + 2) (onWords b) []
    --> a2 : (app 2 n (s + 2) (onWords b)) (δ (x' ++ (m' ++ []))) = ∑ u ∈ words (s + 2), onWords b u m' • δ (x' ++ (u ++ []))
    simp only [List.append_nil] at a1 a2
    --> a1 : (app 2 n (s + 2) (onWords a)) (δ (x ++ m)) = ∑ x_1 ∈ words (s + 2), onWords a x_1 m • δ (x ++ x_1)
    --> a2 : (app 2 n (s + 2) (onWords b)) (δ (x' ++ m')) = ∑ x ∈ words (s + 2), onWords b x m' • δ (x' ++ x)
    rw [a1, a2, sum_form, add_comm s]
    --> ⊢ ∑ u ∈ words (2 + s), ∑ v ∈ words (2 + s), (((hi s) (H ham 2)) (δ (x ++ u))) (δ (x' ++ v)) * (onWords a u m * onWords b v m') = …
    simp only [sum_words_add 2 s, sum_four, sum_enc, enc_two hx, enc_two hx', low_part (lt_four hx), low_part (lt_four hx'),
      high_part (lt_four hx), high_part (lt_four hx'), mul_sum]
    --> ⊢ ∑ x_1 ∈ words 2, ∑ y ∈ words s, ∑ x_2 ∈ words 2, ∑ y_1 ∈ words s, (((hi s) (H ham 2)) (δ (x ++ (x_1 ++ y)))) (δ (x' ++ (x_2 ++ y_1))) * (onWords a (x_1 ++ y) m * onWords b (x_2 ++ y_1) m') = ∑ w ∈ words 2, ∑ w_1 ∈ words 2, ∑ i ∈ words s, Hm secondNeighbour 2 (enc x + 4 * enc w) (enc x' + 4 * enc w_1) * (a (enc w + 4 * enc i) (enc m) * b (enc w_1 + 4 * enc i) (enc m'))
    refine wcongr fun p hp => sum_comm.trans (wcongr fun q hq => wcongr fun u hu => ?_)
    --> p : W;  hp : List.length p = 2;  q : W;  hq : List.length q = 2;  u : W;  hu : List.length u = s
    --> ⊢ ∑ y ∈ words s, (((hi s) (H ham 2)) (δ (x ++ (p ++ u)))) (δ (x' ++ (q ++ y))) * (onWords a (p ++ u) m * onWords b (q ++ y) m') = Hm secondNeighbour 2 (enc x + 4 * enc p) (enc x' + 4 * enc q) * (a (enc p + 4 * enc u) (enc m) * b (enc q + 4 * enc u) (enc m'))
    rw [wcongr fun v hv => by rw [← List.append_assoc, ← List.append_assoc, hi_δδ hu hv]]
    --> ⊢ ∑ w ∈ words s, (if u = w then ((H ham 2) (δ (x ++ p))) (δ (x' ++ q)) else 0) * (onWords a (p ++ u) m * onWords b (q ++ w) m') = …
    simp [hu, H_rep 2 (x ++ p) (x' ++ q) (by simp [*]) (by simp [*]), onWords, enc_two, hx, hx', hp, hq]
  --> w w' : W;  hw : List.length w = n;  hw' : List.length w' = n
  --> ⊢ ((H ham s) ((app 0 n (s + 2) (onWords a)) (δ w))) ((app 0 n (s + 2) (onWords b)) (δ w')) = ∑ u ∈ range (2 ^ (s + 2)), a u (enc w) * act secondNeighbour s (fun v => b v (enc w')) u
  · have a1 := app_δ (x := []) (a := 0) rfl hw (s + 2) (onWords a) []
    --> a1 : (app 0 n (s + 2) (onWords a)) (δ ([] ++ (w ++ []))) = ∑ u ∈ words (s + 2), onWords a u w • δ ([] ++ (u ++ []))
    have a2 := app_δ (x := []) (a := 0) rfl hw' (s + 2) (onWords b) []
    --> a2 : (app 0 n (s + 2) (onWords b)) (δ ([] ++ (w' ++ []))) = ∑ u ∈ words (s + 2), onWords b u w' • δ ([] ++ (u ++ []))
    simp only [List.append_nil, List.nil_append] at a1 a2
    --> a1 : (app 0 n (s + 2) (onWords a)) (δ w) = ∑ x ∈ words (s + 2), onWords a x w • δ x
    --> a2 : (app 0 n (s + 2) (onWords b)) (δ w') = ∑ x ∈ words (s + 2), onWords b x w' • δ x
    have a3 : ∑ u ∈ words (s + 2), onWords b u w' • δ u = vecOf (s + 2) fun v => b v (enc w') := by
      ext; /-> ⊢ (∑ u ∈ words (s + 2), onWords b u w' • δ u) x✝ = vecOf (s + 2) (fun v => b v (enc w')) x✝ -/ simp [δ, vecOf, onWords]
    rw [a1, a2, a3, sum_enc, map_sum, LinearMap.sum_apply]
    --> ⊢ ∑ d ∈ words (s + 2), ((H ham s) (onWords a d w • δ d)) (vecOf (s + 2) fun v => b v (enc w')) = ∑ w_1 ∈ words (s + 2), a (enc w_1) (enc w) * act secondNeighbour s (fun v => b v (enc w')) (enc w_1)
    exact wcongr fun u hu => by simp [H_act hu, onWords]
  --> w w' : W;  hw : List.length w = n + 2;  hw' : List.length w' = n + 2
  --> ⊢ (((lo s) (H ham 2)) ((app 0 n (s + 2) (onWords a)) (δ w))) ((app 0 n (s + 2) (onWords b)) (δ w')) = ∑ p ∈ range 4, ∑ q ∈ range 4, Hm secondNeighbour 2 (p + 4 * (enc w / 2 ^ n)) (q + 4 * (enc w' / 2 ^ n)) * ∑ u ∈ range (2 ^ s), a (u + 2 ^ s * p) (enc w % 2 ^ n) * b (u + 2 ^ s * q) (enc w' % 2 ^ n)
  · obtain ⟨m, x, hm, hx, rfl⟩ := split2 hw
    --> m x : W;  hm : List.length m = n;  hx : List.length x = 2;  hw : List.length (m ++ x) = n + 2
    --> ⊢ (((lo s) (H ham 2)) ((app 0 n (s + 2) (onWords a)) (δ (m ++ x)))) … = ∑ p ∈ range 4, ∑ q ∈ range 4, Hm secondNeighbour 2 (p + 4 * (enc (m ++ x) / 2 ^ n)) (q + 4 * (enc w' / 2 ^ n)) * ∑ u ∈ range (2 ^ s), a (u + 2 ^ s * p) (enc (m ++ x) % 2 ^ n) * b (u + 2 ^ s * q) (enc w' % 2 ^ n)
    obtain ⟨m', x', hm', hx', rfl⟩ := split2 hw'
    --> m' x' : W;  hm' : List.length m' = n;  hx' : List.length x' = 2;  hw' : List.length (m' ++ x') = n + 2
    --> ⊢ … ((app 0 n (s + 2) (onWords b)) (δ (m' ++ x'))) = ∑ p ∈ range 4, ∑ q ∈ range 4, Hm secondNeighbour 2 (p + 4 * (enc (m ++ x) / 2 ^ n)) (q + 4 * (enc (m' ++ x') / 2 ^ n)) * ∑ u ∈ range (2 ^ s), … * b (u + 2 ^ s * q) (enc (m' ++ x') % 2 ^ n)
    have a1 := app_δ (x := []) (a := 0) rfl hm (s + 2) (onWords a) x
    --> a1 : (app 0 n (s + 2) (onWords a)) (δ ([] ++ (m ++ x))) = ∑ u ∈ words (s + 2), onWords a u m • δ ([] ++ (u ++ x))
    have a2 := app_δ (x := []) (a := 0) rfl hm' (s + 2) (onWords b) x'
    --> a2 : (app 0 n (s + 2) (onWords b)) (δ ([] ++ (m' ++ x'))) = ∑ u ∈ words (s + 2), onWords b u m' • δ ([] ++ (u ++ x'))
    simp only [List.nil_append] at a1 a2
    --> a1 : (app 0 n (s + 2) (onWords a)) (δ (m ++ x)) = ∑ x_1 ∈ words (s + 2), onWords a x_1 m • δ (x_1 ++ x)
    --> a2 : (app 0 n (s + 2) (onWords b)) (δ (m' ++ x')) = ∑ x ∈ words (s + 2), onWords b x m' • δ (x ++ x')
    rw [a1, a2, sum_form]
    --> ⊢ ∑ u ∈ words (s + 2), ∑ v ∈ words (s + 2), (((lo s) (H ham 2)) (δ (u ++ x))) (δ (v ++ x')) * (onWords a u m * onWords b v m') = …
    simp only [sum_words_add s 2, sum_four, sum_enc, enc_mod hm, enc_mod hm', enc_div hm, enc_div hm', mul_sum]
    --> ⊢ ∑ x_1 ∈ words s, ∑ y ∈ words 2, ∑ x_2 ∈ words s, ∑ y_1 ∈ words 2, (((lo s) (H ham 2)) (δ (x_1 ++ y ++ x))) (δ (x_2 ++ y_1 ++ x')) * (onWords a (x_1 ++ y) m * onWords b (x_2 ++ y_1) m') = ∑ w ∈ words 2, ∑ w_1 ∈ words 2, ∑ i ∈ words s, Hm secondNeighbour 2 (enc w + 4 * enc x) (enc w_1 + 4 * enc x') * (a (enc i + 2 ^ s * enc w) (enc m) * b (enc i + 2 ^ s * enc w_1) (enc m'))
    rw [sum_comm]; refine wcongr fun p hp => Eq.trans (wcongr fun u hu => ?_) sum_comm
    --> p : W;  hp : List.length p = 2;  u : W;  hu : List.length u = s
    --> ⊢ ∑ x_1 ∈ words s, ∑ y ∈ words 2, (((lo s) (H ham 2)) (δ (u ++ p ++ x))) (δ (x_1 ++ y ++ x')) * (onWords a (u ++ p) m * onWords b (x_1 ++ y) m') = ∑ y ∈ words 2, Hm secondNeighbour 2 (enc p + 4 * enc x) (enc y + 4 * enc x') * (a (enc u + 2 ^ s * enc p) (enc m) * b (enc u + 2 ^ s * enc y) (enc m'))
    rw [sum_comm]; refine wcongr fun q hq => ?_
    --> q : W;  hq : List.length q = 2
    --> ⊢ ∑ x_1 ∈ words s, … (δ (x_1 ++ q ++ x')) * (onWords a (u ++ p) m * onWords b (x_1 ++ q) m') = Hm secondNeighbour 2 (enc p + 4 * enc x) (enc q + 4 * enc x') * (a (enc u + 2 ^ s * enc p) (enc m) * b (enc u + 2 ^ s * enc q) (enc m'))
    rw [wcongr fun v hv => by rw [List.append_assoc, List.append_assoc, lo_δδ hu hv]]
    --> ⊢ ∑ w ∈ words s, (if u = w then ((H ham 2) (δ (p ++ x))) (δ (q ++ x')) else 0) * (onWords a (u ++ p) m * onWords b (w ++ q) m') = …
    simp [hu, H_rep 2 (p ++ x) (q ++ x') (by simp [*]) (by simp [*]), onWords, enc_two, enc_append hu, hp, hq]

lemma KM_zero (n s) : KM n s (fun _ _ => 0) (fun _ _ => 0) = fun _ _ => 0 := by ext; /-> ⊢ KM n s (fun x x_1 => 0) (fun x x_1 => 0) x✝¹ x✝ = 0 -/ simp [KM]

lemma KM_one (s : ℕ) (b : Mat) {i : ℕ} (h : i < 2 ^ (s + 2 + 2)) (j) : KM (s + 2) s ind b i j =
    (∑ q ∈ range 4, Hm secondNeighbour 2 (i % 4 + 4 * (i / 4 % 4)) (j % 4 + 4 * q) * b (q + 4 * (i / 4 / 4)) (j / 4)) +
    (if i / 2 ^ (s + 2) = j / 2 ^ (s + 2) then
      act secondNeighbour s (fun v => b v (j % 2 ^ (s + 2))) (i % 2 ^ (s + 2)) else 0) +
    ∑ q ∈ range 4, Hm secondNeighbour 2 (i % 2 ^ (s + 2) / 2 ^ s + 4 * (i / 2 ^ (s + 2))) (q + 4 * (j / 2 ^ (s + 2))) *
      b (i % 2 ^ (s + 2) % 2 ^ s + 2 ^ s * q) (j % 2 ^ (s + 2)) := by
  have key : ∀ A B t (f : ℕ → ℕ → ℝ), t < A * B →
      ∑ x ∈ range A, ∑ y ∈ range B, ind (x + A * y) t * f x y = f (t % A) (t / A) := fun A B t f h => by
    --> A B t : ℕ;  f : ℕ → ℕ → ℝ;  h : t < A * B
    --> ⊢ ∑ x ∈ range A, ∑ y ∈ range B, ind (x + A * y) t * f x y = f (t % A) (t / A)
    trans ∑ u ∈ range (A * B), ind u t * f (u % A) (u / A)
    --> ⊢ ∑ x ∈ range A, ∑ y ∈ range B, ind (x + A * y) t * f x y = ∑ u ∈ range (A * B), ind u t * f (u % A) (u / A)
    · rw [sum_digits]; /-> ⊢ … = ∑ x ∈ range A, ∑ y ∈ range B, ind (x + A * y) t * f ((x + A * y) % A) ((x + A * y) / A) -/ exact rcongr fun x hx => by simp only [low_part hx, high_part hx]
    --> ⊢ ∑ u ∈ range (A * B), ind u t * f (u % A) (u / A) = f (t % A) (t / A)
    · simp [ind, h]
  have lt := Nat.mod_lt i (Nat.two_pow_pos (s + 2))
  --> lt : i % 2 ^ (s + 2) < 2 ^ (s + 2)
  refine congrArg₂ _ (congrArg₂ _ ?_ ?_) ?_
  --> ⊢ ∑ p ∈ range 4, ∑ q ∈ range 4, Hm secondNeighbour 2 (i % 4 + 4 * p) (j % 4 + 4 * q) * ∑ u ∈ range (2 ^ s), ind (p + 4 * u) (i / 4) * b (q + 4 * u) (j / 4) = …
  · rw [sum_comm]; refine rcongr fun q _ => ?_
    --> q : ℕ;  x✝ : q < 4
    --> ⊢ ∑ x ∈ range 4, Hm secondNeighbour 2 (i % 4 + 4 * x) (j % 4 + 4 * q) * ∑ u ∈ range (2 ^ s), ind (x + 4 * u) (i / 4) * b (q + 4 * u) (j / 4) = …
    simp only [mul_sum, mul_left_comm _ (ind _ _)]
    --> ⊢ ∑ x ∈ range 4, ∑ x_1 ∈ range (2 ^ s), ind (x + 4 * x_1) (i / 4) * (… * b (q + 4 * x_1) (j / 4)) = …
    exact key _ _ _ _ (by simp only [pow_succ] at h lt ⊢; /-> h : i < 2 ^ s * 2 * 2 * 2 * 2;  lt : i % (2 ^ s * 2 * 2) < 2 ^ s * 2 * 2  ⊢ i / 4 < 4 * 2 ^ s -/ omega)
  --> ⊢ (if i / 2 ^ (s + 2) = j / 2 ^ (s + 2) then ∑ u ∈ range (2 ^ (s + 2)), ind u (i % 2 ^ (s + 2)) * act secondNeighbour s (fun v => b v (j % 2 ^ (s + 2))) u else 0) = …
  · simp [ind, lt]
  --> ⊢ ∑ p ∈ range 4, ∑ q ∈ range 4, Hm secondNeighbour 2 (p + 4 * (i / 2 ^ (s + 2))) (q + 4 * (j / 2 ^ (s + 2))) * ∑ u ∈ range (2 ^ s), ind (u + 2 ^ s * p) (i % 2 ^ (s + 2)) * b (u + 2 ^ s * q) (j % 2 ^ (s + 2)) = …
  · rw [sum_comm]; refine rcongr fun q _ => ?_
    --> q : ℕ;  x✝ : q < 4
    --> ⊢ ∑ x ∈ range 4, Hm secondNeighbour 2 (x + 4 * (i / 2 ^ (s + 2))) (q + 4 * (j / 2 ^ (s + 2))) * ∑ u ∈ range (2 ^ s), ind (u + 2 ^ s * x) (i % 2 ^ (s + 2)) * b (u + 2 ^ s * q) (j % 2 ^ (s + 2)) = …
    simp only [mul_sum, mul_left_comm _ (ind _ _)]
    --> ⊢ ∑ x ∈ range 4, ∑ x_1 ∈ range (2 ^ s), ind (x_1 + 2 ^ s * x) (i % 2 ^ (s + 2)) * (… * b (x_1 + 2 ^ s * q) (j % 2 ^ (s + 2))) = …
    rw [sum_comm]; /-> ⊢ ∑ y ∈ range (2 ^ s), ∑ x ∈ range 4, ind (y + 2 ^ s * x) (i % 2 ^ (s + 2)) * (… * b (y + 2 ^ s * q) (j % 2 ^ (s + 2))) = … -/ exact key _ _ _ _ (by simp only [pow_succ] at h lt ⊢; /-> h : i < 2 ^ s * 2 * 2 * 2 * 2;  lt : i % (2 ^ s * 2 * 2) < 2 ^ s * 2 * 2  ⊢ i % (2 ^ s * 2 * 2) < 2 ^ s * 4 -/ omega)

theorem optimality' (s : ℕ) (A N M : Mat)
    (hM : ∀ i < 2 ^ (s + 2), ∀ j < 2 ^ (s + 2), M i j = ∑ u ∈ range (2 ^ (s + 2 + 2)), A u i * A u j)
    (hN : ∀ i < 2 ^ (s + 2), ∀ j < 2 ^ (s + 2), N i j + N j i + 2 * M i j = 0) (η : ℝ) (hη : 0 < η) :
    ∀ᶠ L in Filter.atTop, ∀ S : State L, S.Ground ham → 0 ≤ S.E (s + 2) M ∧ 2 * S.ω 3 ham * S.E (s + 2) M - η ≤
      S.E (s + 2 + 2) (KM (s + 2) (s + 2) A A) + S.E (s + 2 + 2) (KM (s + 2) s ind N) := by
  have hM' : ∀ m m' : W, m.length = s + 2 → m'.length = s + 2 →
      ∑ u ∈ words (s + 2 + 2), onWords A u m * onWords A u m' = M (enc m) (enc m') := fun m m' h h' => by
    --> m m' : W;  h : List.length m = s + 2;  h' : List.length m' = s + 2
    --> ⊢ ∑ u ∈ words (s + 2 + 2), onWords A u m * onWords A u m' = M (enc m) (enc m')
    rw [hM _ (enc_lt h) _ (enc_lt h'), sum_enc]; /-> ⊢ … = ∑ w ∈ words (s + 2 + 2), A (enc w) (enc m) * A (enc w) (enc m') -/ rfl
  filter_upwards [optimality ham ham_symm (s + 2) (onWords A) (onWords N) (fun m h m' h' => by
    --> m : W;  h : m ∈ words (s + 2);  m' : W;  h' : m' ∈ words (s + 2)
    --> ⊢ onWords N m m' + onWords N m' m + 2 * ∑ u ∈ words (s + 2 + 2), onWords A u m * onWords A u m' = 0
    rw [mem_words] at h h'; rw [hM' m m' h h']; exact hN _ (enc_lt h) _ (enc_lt h')) η hη,
    Filter.eventually_ge_atTop (s + 2 + 4)] with L h hL S hS
  --> L : ℕ
  --> h : ∀ (S : State L), S.Ground ham → 2 * (S.ω 3) ham * (S.ω (s + 2)) (gram (s + 2) (s + 2 + 2) (onWords A) (onWords A)) - η ≤ (S.ω (s + 2 + 4)) (sand ham (s + 2) (s + 2 + 2) (onWords A) (onWords A)) + (S.ω (s + 2 + 4)) (sand ham (s + 2) (s + 2) idm (onWords N))
  --> hL : s + 2 + 4 ≤ L;  S : State L;  hS : S.Ground ham
  have e : S.ω (s + 2) (gram (s + 2) (s + 2 + 2) (onWords A) (onWords A)) = S.E (s + 2) M :=
    S.rep (by omega) fun u v hu hv => by rw [gram, mat_δ hu hv, hM' u v hu hv]
  have i : app 2 (s + 2) (s + 2) (onWords ind) = app 2 (s + 2) (s + 2) idm := by
    ext φ w
    --> φ : V;  w : W  ⊢ (app 2 (s + 2) (s + 2) (onWords ind)) φ w = (app 2 (s + 2) (s + 2) idm) φ w
    obtain l | ⟨x, u, y, hx, hu, rfl⟩ := cases3 2 (s + 2) w
    --> l : List.length w < 2 + (s + 2)
    · simp only [app_short l]
    --> x u y : W;  hx : List.length x = 2;  hu : List.length u = s + 2
    --> ⊢ (app 2 (s + 2) (s + 2) (onWords ind)) φ (x ++ (u ++ y)) = (app 2 (s + 2) (s + 2) idm) φ (x ++ (u ++ y))
    · simp only [app_eval _ hx hu]; /-> ⊢ ∑ m ∈ words (s + 2), onWords ind u m * φ (x ++ (m ++ y)) = ∑ m ∈ words (s + 2), idm u m * φ (x ++ (m ++ y)) -/ exact wcongr fun m hm => by simp only [onWords, ind, idm, enc_inj hu hm]
  rw [← e, ← S.sand_eq hL, ← S.sand_eq hL]
  --> ⊢ 0 ≤ (S.ω (s + 2)) (gram (s + 2) (s + 2 + 2) (onWords A) (onWords A)) ∧ 2 * (S.ω 3) ham * (S.ω (s + 2)) (gram (s + 2) (s + 2 + 2) (onWords A) (onWords A)) - η ≤ (S.ω (s + 2 + 4)) (sand ham (s + 2) (s + 2 + 2) (onWords A) (onWords A)) + (S.ω (s + 2 + 4)) (sand ham (s + 2) (s + 2) (onWords ind) (onWords N))
  refine ⟨S.pos (by omega) fun φ _ => ?_, by simpa only [sand, i] using h S hS⟩
  --> φ : V;  x✝ : Supp (s + 2) φ  ⊢ 0 ≤ ((gram (s + 2) (s + 2 + 2) (onWords A) (onWords A)) φ) φ
  refine (sum_nonneg (s := words (s + 2 + 2)) fun u _ => mul_self_nonneg (∑ m ∈ words (s + 2), onWords A u m * φ m)).trans_eq ?_
  --> ⊢ ∑ i ∈ words (s + 2 + 2), (∑ m ∈ words (s + 2), onWords A i m * φ m) * ∑ m ∈ words (s + 2), onWords A i m * φ m = …
  simp only [sum_mul_sum]; simp only [gram, mat_apply, sum_mul]
  --> ⊢ ∑ x ∈ words (s + 2 + 2), ∑ i ∈ words (s + 2), ∑ j ∈ words (s + 2), onWords A x i * φ i * (onWords A x j * φ j) = ∑ x ∈ words (s + 2), ∑ x_1 ∈ words (s + 2), ∑ i ∈ words (s + 2 + 2), onWords A i x * onWords A i x_1 * (φ x * φ x_1)
  exact sum_comm.trans (wcongr fun _ _ => sum_comm.trans (wcongr fun _ _ => wcongr fun _ _ => by ring))

/-! # Sectors of fixed magnetisation -/

def Sect (n ns : ℕ) (sec pos cnt : ℕ → ℕ) (st : ℕ → ℕ → ℕ) : Prop :=
  (∀ i < n, sec i < ns ∧ pos i < cnt (sec i) ∧ st (sec i) (pos i) = i) ∧
    ∀ c < ns, ∀ t < cnt c, st c t < n ∧ sec (st c t) = c ∧ pos (st c t) = t

lemma Sect.sum {n ns sec pos cnt st} (h : Sect n ns sec pos cnt st) {c} (hc : c < ns) (f : ℕ → ℝ)
    (hf : ∀ i < n, sec i ≠ c → f i = 0) : ∑ i ∈ range n, f i = ∑ t ∈ range (cnt c), f (st c t) := by
  symm
  --> ⊢ ∑ t ∈ range (cnt c), f (st c t) = ∑ i ∈ range n, f i
  refine sum_of_injOn (st c) (fun a ha b hb e => ?_) (fun a ha => ?_) (fun i hi ni => hf i (mem_range.1 hi) ?_) (by simp)
  --> a : ℕ;  ha : a ∈ ↑(range (cnt c));  b : ℕ;  hb : b ∈ ↑(range (cnt c));  e : st c a = st c b  ⊢ a = b
  · rw [← (h.2 c hc a (by simpa using ha)).2.2, e, (h.2 c hc b (by simpa using hb)).2.2]
  --> a : ℕ;  ha : a ∈ ↑(range (cnt c))  ⊢ st c a ∈ ↑(range n)
  · simpa using (h.2 c hc a (by simpa using ha)).1
  --> i : ℕ;  hi : i ∈ range n;  ni : i ∉ st c '' ↑(range (cnt c))  ⊢ sec i ≠ c
  · rintro rfl; have := h.1 i (mem_range.1 hi); /-> hc : sec i < ns;  hf : ∀ i_1 < n, sec i_1 ≠ sec i → f i_1 = 0;  ni : i ∉ st (sec i) '' ↑(range (cnt (sec i)));  this : sec i < ns ∧ pos i < cnt (sec i) ∧ st (sec i) (pos i) = i  ⊢ False -/ exact ni ⟨pos i, by simpa using this.2.1, this.2.2⟩

lemma Sect.psd {n ns sec pos cnt st} (h : Sect n ns sec pos cnt st) (Z : Mat)
    (hZ : ∀ c < ns, ∀ x : ℕ → ℝ, 0 ≤ ∑ a ∈ range (cnt c), ∑ b ∈ range (cnt c), x a * Z (st c a) (st c b) * x b)
    (x : ℕ → ℝ) (c) (hx : ∀ i < n, sec i ≠ c → x i = 0) : 0 ≤ ∑ i ∈ range n, ∑ j ∈ range n, Z i j * (x i * x j) := by
  by_cases hc : c < ns
  --> hc : c < ns
  · rw [h.sum hc _ fun i a b => by simp [hx i a b]]
    --> ⊢ 0 ≤ ∑ t ∈ range (cnt c), ∑ j ∈ range n, Z (st c t) j * (x (st c t) * x j)
    refine (hZ c hc fun a => x (st c a)).trans_eq (rcongr fun a _ => ?_)
    --> a : ℕ;  x✝ : a < cnt c
    --> ⊢ ∑ b ∈ range (cnt c), x (st c a) * Z (st c a) (st c b) * x (st c b) = ∑ j ∈ range n, Z (st c a) j * (x (st c a) * x j)
    rw [h.sum hc _ fun i a b => by simp [hx i a b]]
    --> ⊢ … = ∑ t ∈ range (cnt c), Z (st c a) (st c t) * (x (st c a) * x (st c t))
    exact rcongr fun _ _ => by ring
  --> hc : ¬c < ns
  · exact sum_nonneg fun i hi => by
      --> i : ℕ;  hi : i ∈ range n  ⊢ 0 ≤ ∑ j ∈ range n, Z i j * (x i * x j)
      have := (h.1 i (mem_range.1 hi)).1
      --> this : sec i < ns
      simp [hx i (mem_range.1 hi) (by omega)]

lemma State.E_pos {n ns sec pos cnt st} (hn : n ≤ L) (h : Sect (2 ^ n) ns sec pos cnt st)
    (h0 : sec 0 = 0) (h1 : ∀ i < 2 ^ n, sec i = i % 2 + sec (i / 2)) (Z : Mat)
    (hZ : ∀ c < ns, ∀ x : ℕ → ℝ, 0 ≤ ∑ a ∈ range (cnt c), ∑ b ∈ range (cnt c), x a * Z (st c a) (st c b) * x b) :
    0 ≤ S.E n Z := S.pos' n _ hn fun c φ _ hc => by
  --> ⊢ 0 ≤ ((form n Z) φ) φ
  have d : ∀ w : W, enc w < 2 ^ n → sec (enc w) = downs w := fun w => by
    --> w : W  ⊢ enc w < 2 ^ n → sec (enc w) = downs w
    induction w with
    --> ⊢ enc [] < 2 ^ n → sec (enc []) = downs []
    | nil => exact fun _ => h0
    --> a : Fin 2;  w : List (Fin 2);  ih : enc w < 2 ^ n → sec (enc w) = downs w
    --> ⊢ enc (a :: w) < 2 ^ n → sec (enc (a :: w)) = downs (a :: w)
    | cons a w ih => intro l; /-> l : enc (a :: w) < 2 ^ n -/ rw [h1 _ l, enc, low_part a.2, high_part a.2, ih (by rw [enc] at l; omega), downs_cons]
  have := h.psd Z hZ (fun i => ∑ w ∈ words n, if enc w = i then φ w else 0) c fun i hi e =>
    sum_eq_zero fun w _ => ite_eq_right_iff.2 fun q => hc w (by subst q; /-> w : W;  x✝ : w ∈ words n;  hi : enc w < 2 ^ n;  e : sec (enc w) ≠ c  ⊢ downs w ≠ c -/ rwa [← d w hi])
  --> this : 0 ≤ ∑ i ∈ range (2 ^ n), ∑ j ∈ range (2 ^ n), Z i j * ((∑ w ∈ words n, if enc w = i then φ w else 0) * ∑ w ∈ words n, if enc w = j then φ w else 0)
  have x : ∀ u : W, u.length = n → (∑ w ∈ words n, if enc w = enc u then φ w else 0) = φ u := fun u hu => by
    --> u : W;  hu : List.length u = n  ⊢ (∑ w ∈ words n, if enc w = enc u then φ w else 0) = φ u
    rw [wcongr (g := fun w => if w = u then φ w else 0) fun w hw => by simp only [enc_inj hw hu]]; /-> ⊢ (∑ w ∈ words n, if w = u then φ w else 0) = φ u -/ simp [hu]
  simp only [sum_enc] at this
  --> this : 0 ≤ ∑ w ∈ words n, ∑ w_1 ∈ words n, Z (enc w) (enc w_1) * ((∑ w_2 ∈ words n, if enc w_2 = enc w then φ w_2 else 0) * ∑ w ∈ words n, if enc w = enc w_1 then φ w else 0)
  rw [form, mat_apply]
  --> ⊢ 0 ≤ ∑ u ∈ words n, ∑ v ∈ words n, Z (enc u) (enc v) * (φ u * φ v)
  exact this.trans_eq (wcongr fun u hu => wcongr fun v hv => by rw [x u hu, x v hv])

end
end Boot
/-! # Positivity on long windows, through amplitudes that are reduced two sites at a time -/
set_option maxSynthPendingDepth 3
namespace Boot
open Finset
noncomputable section

def two (s : ℕ) : W := [Fin.ofNat 2 s, Fin.ofNat 2 (s / 2)]

lemma two_enc {w : W} (h : w.length = 2) : two (enc w) = w := by
  obtain ⟨a, b, rfl⟩ := List.length_eq_two.1 h; revert a b; /-> ⊢ ∀ (a b : Fin 2), [a, b].length = 2 → two (enc [a, b]) = [a, b] -/ decide

lemma sum_two (f : W → ℝ) : ∑ w ∈ words 2, f w = ∑ s ∈ range 4, f (two s) := by
  rw [sum_four]; /-> ⊢ ∑ w ∈ words 2, f w = ∑ w ∈ words 2, f (two (enc w)) -/ exact wcongr fun w h => by rw [two_enc h]

lemma downs_two (s) : downs (two s) = s % 2 + s / 2 % 2 := by simp [two]

abbrev Mat2 := ℕ → ℕ → ℕ → ℕ → ℝ

variable (D : ℕ) (T : ℕ → ℕ → ℕ → ℝ)

def core : ℕ → ℕ → ℕ → V →ₗ[ℝ] ℝ
  | 0, a, b => ind a b • LinearMap.proj []
  | k + 1, a, b => ∑ s ∈ range 4, ∑ c ∈ range D, T a s c • (core k c b ∘ₗ pre (two s))

lemma core_zero (a b φ) : core D T 0 a b φ = ind a b * φ [] := rfl
lemma core_left (k a b φ) :
    core D T (k + 1) a b φ = ∑ s ∈ range 4, ∑ c ∈ range D, T a s c * core D T k c b (pre (two s) φ) := by simp [core]

lemma swap_pairs {A B : Type} (s t : Finset A) (u v : Finset B) (f : A → B → A → B → ℝ) :
    ∑ a ∈ s, ∑ b ∈ u, ∑ c ∈ t, ∑ d ∈ v, f a b c d = ∑ c ∈ t, ∑ d ∈ v, ∑ a ∈ s, ∑ b ∈ u, f a b c d := by
  simp only [← sum_product' s u, ← sum_product' t v]; /-> ⊢ ∑ x ∈ s ×ˢ u, ∑ x_1 ∈ t ×ˢ v, f x.1 x.2 x_1.1 x_1.2 = ∑ x ∈ t ×ˢ v, ∑ x_1 ∈ s ×ˢ u, f x_1.1 x_1.2 x.1 x.2 -/ exact sum_comm

lemma core_right (k) {a b} (ha : a < D) (hb : b < D) (φ) :
    core D T (k + 1) a b φ = ∑ s ∈ range 4, ∑ c ∈ range D, T c s b * core D T k a c (post (two s) φ) := by
  induction k generalizing a φ with
  --> ⊢ (core D T (0 + 1) a b) φ = ∑ s ∈ range 4, ∑ c ∈ range D, T c s b * (core D T 0 a c) ((post (two s)) φ)
  | zero => simp [core_left, core_zero, ind, ha, hb]
  | succ k ih =>
    --> ih : ∀ {a : ℕ}, a < D → ∀ (φ : V), (core D T (k + 1) a b) φ = ∑ s ∈ range 4, ∑ c ∈ range D, T c s b * (core D T k a c) ((post (two s)) φ)
    --> ⊢ (core D T (k + 1 + 1) a b) φ = ∑ s ∈ range 4, ∑ c ∈ range D, T c s b * (core D T (k + 1) a c) ((post (two s)) φ)
    rw [core_left, rcongr fun s _ => rcongr fun c hc => by rw [ih hc]]
    --> ⊢ ∑ i ∈ range 4, ∑ i_1 ∈ range D, T a i i_1 * ∑ s ∈ range 4, ∑ c ∈ range D, T c s b * (core D T k i_1 c) ((post (two s)) ((pre (two i)) φ)) = …
    simp only [core_left, mul_sum, pre_post]
    --> ⊢ ∑ x ∈ range 4, ∑ x_1 ∈ range D, ∑ x_2 ∈ range 4, ∑ i ∈ range D, T a x x_1 * (T i x_2 b * (core D T k x_1 i) ((post (two x_2)) ((pre (two x)) φ))) = ∑ x ∈ range 4, ∑ x_1 ∈ range D, ∑ x_2 ∈ range 4, ∑ i ∈ range D, T x_1 x b * (T a x_2 i * (core D T k i x_1) ((post (two x)) ((pre (two x_2)) φ)))
    rw [swap_pairs]; /-> ⊢ ∑ c ∈ range 4, ∑ d ∈ range D, ∑ a_1 ∈ range 4, ∑ b_1 ∈ range D, T a a_1 b_1 * (T d c b * (core D T k b_1 d) ((post (two c)) ((pre (two a_1)) φ))) = … -/ simp only [mul_left_comm]

lemma core_charge (q : ℕ → ℕ) (hT : ∀ a < D, ∀ s < 4, ∀ b < D, q b + 1 = q a + s % 2 + s / 2 % 2 ∨ T a s b = 0)
    (k) {a} (ha : a < D) (b) (φ : V) (h : ∀ w, q b + k = q a + downs w → φ w = 0) : core D T k a b φ = 0 := by
  induction k generalizing a φ with
  --> h : ∀ (w : W), q b + 0 = q a + downs w → φ w = 0  ⊢ (core D T 0 a b) φ = 0
  | zero => simp [core_zero, ind]; rintro rfl; /-> h : ∀ (w : W), q a + 0 = q a + downs w → φ w = 0  ⊢ φ [] = 0 -/ exact h _ rfl
  | succ k ih =>
    --> ih : ∀ {a : ℕ}, a < D → ∀ (φ : V), (∀ (w : W), q b + k = q a + downs w → φ w = 0) → (core D T k a b) φ = 0
    --> h : ∀ (w : W), q b + (k + 1) = q a + downs w → φ w = 0  ⊢ (core D T (k + 1) a b) φ = 0
    rw [core_left]; refine sum_eq_zero fun s hs => sum_eq_zero fun c hc => ?_
    --> s : ℕ;  hs : s ∈ range 4;  c : ℕ;  hc : c ∈ range D
    --> ⊢ T a s c * (core D T k c b) ((pre (two s)) φ) = 0
    rw [mem_range] at hs hc
    --> hs : s < 4;  hc : c < D
    obtain e | e := hT a ha s hs c hc
    --> e : q c + 1 = q a + s % 2 + s / 2 % 2
    · rw [ih hc (pre (two s) φ) fun w hw => h (two s ++ w) (by rw [downs_append, downs_two]; omega), mul_zero]
    --> e : T a s c = 0
    · rw [e, zero_mul]

def node (k a b : ℕ) : V →ₗ[ℝ] ℝ := core D T k (a / 4) (b / 4) ∘ₗ post (two (b % 4)) ∘ₗ pre (two (a % 4))
lemma node_apply (k a b φ) :
    node D T k a b φ = core D T k (a / 4) (b / 4) (post (two (b % 4)) (pre (two (a % 4)) φ)) := rfl

def nf (k : ℕ) (Z : Mat2) : F := ∑ a ∈ range (4 * D), ∑ c ∈ range (4 * D), ∑ b ∈ range (4 * D), ∑ d ∈ range (4 * D),
  Z a b c d • (LinearMap.mul ℝ ℝ).compl₁₂ (node D T k a b) (node D T k c d)
lemma nf_apply (k Z φ) : nf D T k Z φ φ = ∑ a ∈ range (4 * D), ∑ c ∈ range (4 * D), ∑ b ∈ range (4 * D),
    ∑ d ∈ range (4 * D), Z a b c d * (node D T k a b φ * node D T k c d φ) := by simp [nf]
lemma nf_add (k) (Y Z : Mat2) : nf D T k (fun a b c d => Y a b c d + Z a b c d) = nf D T k Y + nf D T k Z := by
  simp only [nf, add_smul, sum_add_distrib]

def turn (side b c : ℕ) : ℝ := if side = 0 then T (b / 4) (b % 4) c else T c (b % 4) (b / 4)
def inn (Y : Mat2) : Mat2 := fun a b c d => if b % 4 = d % 4 then Y a (b / 4) c (d / 4) else 0
def out (t : Mat) (Y : Mat2) : Mat2 := fun a b c d => ∑ x ∈ range D, t b x * ∑ y ∈ range D, t d y * Y a x c y
def inns (Y : ℕ → Mat2) : Mat2 := fun a b c d => inn (Y 0) a b c d + inn (Y 1) b a d c
def outs (Y : ℕ → Mat2) : Mat2 := fun a b c d => out D (turn T 0) (Y 0) a b c d + out D (turn T 1) (Y 1) b a d c

lemma inn_out (t : Mat) (Y : Mat2) (X : Mat) (x : ℕ → Mat)
    (h : ∀ a < 4 * D, ∀ s < 4, ∀ g < D, X a (s + 4 * g) = ∑ b ∈ range (4 * D), t b g * x s a b) :
    ∑ a ∈ range (4 * D), ∑ c ∈ range (4 * D), ∑ b ∈ range (4 * D), ∑ d ∈ range (4 * D), inn Y a b c d * (X a b * X c d) =
    ∑ s ∈ range 4, ∑ a ∈ range (4 * D), ∑ c ∈ range (4 * D), ∑ b ∈ range (4 * D), ∑ d ∈ range (4 * D),
      out D t Y a b c d * (x s a b * x s c d) := by
  refine Eq.trans (rcongr fun a ha => Eq.trans (rcongr fun c hc => ?_) sum_comm) sum_comm
  --> a : ℕ;  ha : a < 4 * D;  c : ℕ;  hc : c < 4 * D
  --> ⊢ … = ∑ y ∈ range 4, ∑ b ∈ range (4 * D), ∑ d ∈ range (4 * D), out D t Y a b c d * (x y a b * x y c d)
  rw [sum_digits]; refine rcongr fun s hs => ?_
  --> s : ℕ;  hs : s < 4
  --> ⊢ ∑ y ∈ range D, ∑ d ∈ range (4 * D), inn Y a (s + 4 * y) c d * (X a (s + 4 * y) * X c d) = ∑ b ∈ range (4 * D), ∑ d ∈ range (4 * D), out D t Y a b c d * (x s a b * x s c d)
  trans ∑ g ∈ range D, ∑ e ∈ range D, Y a g c e * (X a (s + 4 * g) * X c (s + 4 * e))
  --> ⊢ … = ∑ g ∈ range D, ∑ e ∈ range D, Y a g c e * (X a (s + 4 * g) * X c (s + 4 * e))
  · refine rcongr fun g _ => ?_
    --> g : ℕ;  x✝ : g < D  ⊢ ∑ d ∈ range (4 * D), inn Y a (s + 4 * g) c d * (X a (s + 4 * g) * X c d) = …
    rw [sum_digits, sum_eq_single_of_mem s (mem_range.2 hs)]
    --> ⊢ ∑ y ∈ range D, inn Y a (s + 4 * g) c (s + 4 * y) * (X a (s + 4 * g) * X c (s + 4 * y)) = …
    · simp only [inn, low_part hs, high_part hs, if_true]
    --> ⊢ ∀ b ∈ range 4, b ≠ s → ∑ y ∈ range D, inn Y a (s + 4 * g) c (b + 4 * y) * (X a (s + 4 * g) * X c (b + 4 * y)) = 0
    · intro u hu e; /-> u : ℕ;  hu : u ∈ range 4;  e : u ≠ s  ⊢ ∑ y ∈ range D, inn Y a (s + 4 * g) c (u + 4 * y) * (X a (s + 4 * g) * X c (u + 4 * y)) = 0 -/ simp only [inn, low_part hs, low_part (mem_range.1 hu), if_neg e.symm, zero_mul, sum_const_zero]
  --> ⊢ ∑ g ∈ range D, ∑ e ∈ range D, Y a g c e * (X a (s + 4 * g) * X c (s + 4 * e)) = …
  rw [rcongr fun g hg => rcongr fun e he => by rw [h a ha s hs g hg, h c hc s hs e he, sum_mul_sum]]
  --> ⊢ ∑ i ∈ range D, ∑ i_1 ∈ range D, Y a i c i_1 * ∑ i_2 ∈ range (4 * D), ∑ j ∈ range (4 * D), t i_2 i * x s a i_2 * (t j i_1 * x s c j) = …
  simp only [out, mul_sum, sum_mul]
  --> ⊢ ∑ x_1 ∈ range D, ∑ x_2 ∈ range D, ∑ x_3 ∈ range (4 * D), ∑ i ∈ range (4 * D), Y a x_1 c x_2 * (t x_3 x_1 * x s a x_3 * (t i x_2 * x s c i)) = ∑ x_1 ∈ range (4 * D), ∑ x_2 ∈ range (4 * D), ∑ x_3 ∈ range D, ∑ i ∈ range D, t x_1 x_3 * (t x_2 i * Y a x_3 c i) * (x s a x_1 * x s c x_2)
  rw [swap_pairs]
  --> ⊢ ∑ c_1 ∈ range (4 * D), ∑ d ∈ range (4 * D), ∑ a_1 ∈ range D, ∑ b ∈ range D, Y a a_1 c b * (t c_1 a_1 * x s a c_1 * (t d b * x s c d)) = …
  exact rcongr fun _ _ => rcongr fun _ _ => rcongr fun _ _ => rcongr fun _ _ => by ring

variable {L : ℕ} (S : State L)

lemma State.step (k) (h : 2 * (k + 1) + 4 ≤ L) (Y) :
    S.ω (2 * (k + 1) + 4) (nf D T (k + 1) (inns Y)) = S.ω (2 * k + 4) (nf D T k (outs D T Y)) := by
  unfold inns outs
  --> ⊢ (S.ω (2 * (k + 1) + 4)) (nf D T (k + 1) fun a b c d => inn (Y 0) a b c d + inn (Y 1) b a d c) = (S.ω (2 * k + 4)) (nf D T k fun a b c d => out D (turn T 0) (Y 0) a b c d + out D (turn T 1) (Y 1) b a d c)
  rw [nf_add, nf_add, map_add, map_add]; congr 1
  --> ⊢ (S.ω (2 * (k + 1) + 4)) (nf D T (k + 1) (inn (Y 0))) = (S.ω (2 * k + 4)) (nf D T k (out D (turn T 0) (Y 0)))
  · rw [← S.hi' (a := 2) (2 * k + 4) _ (by omega) h]
    --> ⊢ … = (S.ω (2 * (k + 1) + 4)) ((hi 2) (nf D T k (out D (turn T 0) (Y 0))))
    refine S.congr h fun φ _ => ?_
    --> φ : V;  x✝ : Supp (2 * (k + 1) + 4) φ
    --> ⊢ ((nf D T (k + 1) (inn (Y 0))) φ) φ = (((hi 2) (nf D T k (out D (turn T 0) (Y 0)))) φ) φ
    simp only [hi_apply, sum_two, nf_apply]
    --> ⊢ ∑ a ∈ range (4 * D), ∑ c ∈ range (4 * D), ∑ b ∈ range (4 * D), ∑ d ∈ range (4 * D), inn (Y 0) a b c d * ((node D T (k + 1) a b) φ * (node D T (k + 1) c d) φ) = ∑ s ∈ range 4, ∑ a ∈ range (4 * D), ∑ c ∈ range (4 * D), ∑ b ∈ range (4 * D), ∑ d ∈ range (4 * D), out D (turn T 0) (Y 0) a b c d * ((node D T k a b) ((post (two s)) φ) * (node D T k c d) ((post (two s)) φ))
    refine inn_out D _ _ (fun a b => node D T (k + 1) a b φ) (fun s a b => node D T k a b (post (two s) φ))
      fun a ha s hs g hg => ?_
    --> a : ℕ;  ha : a < 4 * D;  s : ℕ;  hs : s < 4;  g : ℕ;  hg : g < D
    --> ⊢ (node D T (k + 1) a (s + 4 * g)) φ = ∑ b ∈ range (4 * D), turn T 0 b g * (node D T k a b) ((post (two s)) φ)
    rw [node_apply, low_part hs, high_part hs, core_right D T k (by omega) hg, sum_digits]
    --> ⊢ ∑ s_1 ∈ range 4, ∑ c ∈ range D, T c s_1 g * (core D T k (a / 4) c) ((post (two s_1)) ((post (two s)) ((pre (two (a % 4))) φ))) = ∑ x ∈ range 4, ∑ y ∈ range D, turn T 0 (x + 4 * y) g * (node D T k a (x + 4 * y)) ((post (two s)) φ)
    exact rcongr fun u hu => by simp only [turn, node_apply, low_part hu, high_part hu, if_true, pre_post]
  --> ⊢ (S.ω (2 * (k + 1) + 4)) (nf D T (k + 1) fun a b c d => inn (Y 1) b a d c) = (S.ω (2 * k + 4)) (nf D T k fun a b c d => out D (turn T 1) (Y 1) b a d c)
  · rw [← S.lo' (a := 2) (2 * k + 4) _ (by omega) h]
    --> ⊢ … = (S.ω (2 * (k + 1) + 4)) ((lo 2) …)
    refine S.congr h fun φ _ => ?_
    --> φ : V;  x✝ : Supp (2 * (k + 1) + 4) φ
    --> ⊢ ((nf D T (k + 1) fun a b c d => inn (Y 1) b a d c) φ) φ = (((lo 2) (nf D T k fun a b c d => out D (turn T 1) (Y 1) b a d c)) φ) φ
    simp only [lo_apply, sum_two, nf_apply]
    --> ⊢ ∑ a ∈ range (4 * D), ∑ c ∈ range (4 * D), ∑ b ∈ range (4 * D), ∑ d ∈ range (4 * D), inn (Y 1) b a d c * ((node D T (k + 1) a b) φ * (node D T (k + 1) c d) φ) = ∑ s ∈ range 4, ∑ a ∈ range (4 * D), ∑ c ∈ range (4 * D), ∑ b ∈ range (4 * D), ∑ d ∈ range (4 * D), out D (turn T 1) (Y 1) b a d c * ((node D T k a b) ((pre (two s)) φ) * (node D T k c d) ((pre (two s)) φ))
    rw [swap_pairs, rcongr (n := 4) fun _ _ => swap_pairs _ _ _ _ _]
    --> ⊢ ∑ c ∈ range (4 * D), ∑ d ∈ range (4 * D), ∑ a ∈ range (4 * D), ∑ b ∈ range (4 * D), inn (Y 1) c a d b * ((node D T (k + 1) a c) φ * (node D T (k + 1) b d) φ) = ∑ i ∈ range 4, ∑ c ∈ range (4 * D), ∑ d ∈ range (4 * D), ∑ a ∈ range (4 * D), ∑ b ∈ range (4 * D), out D (turn T 1) (Y 1) c a d b * ((node D T k a c) ((pre (two i)) φ) * (node D T k b d) ((pre (two i)) φ))
    refine inn_out D _ _ (fun a b => node D T (k + 1) b a φ) (fun s a b => node D T k b a (pre (two s) φ))
      fun a ha s hs g hg => ?_
    --> a : ℕ;  ha : a < 4 * D;  s : ℕ;  hs : s < 4;  g : ℕ;  hg : g < D
    --> ⊢ (node D T (k + 1) (s + 4 * g) a) φ = ∑ b ∈ range (4 * D), turn T 1 b g * (node D T k b a) ((pre (two s)) φ)
    rw [node_apply, low_part hs, high_part hs, core_left, sum_digits]
    --> ⊢ ∑ s_1 ∈ range 4, ∑ c ∈ range D, T g s_1 c * (core D T k c (a / 4)) ((pre (two s_1)) ((post (two (a % 4))) ((pre (two s)) φ))) = ∑ x ∈ range 4, ∑ y ∈ range D, turn T 1 (x + 4 * y) g * (node D T k (x + 4 * y) a) ((pre (two s)) φ)
    exact rcongr fun u hu => by simp only [turn, node_apply, low_part hu, high_part hu, one_ne_zero, if_false, pre_post]

lemma State.chain (q : ℕ → ℕ) (hT : ∀ a < D, ∀ s < 4, ∀ b < D, q b + 1 = q a + s % 2 + s / 2 % 2 ∨ T a s b = 0)
    {ns sec pos cnt st} (h : Sect (4 * D * (4 * D)) ns sec pos cnt st) (Q : ℕ)
    (hq : ∀ a < 4 * D, ∀ b < 4 * D,
      sec (a + 4 * D * b) + q (a / 4) = Q + q (b / 4) + a % 2 + a / 2 % 2 + b % 2 + b / 2 % 2)
    (K : ℕ) (Y : ℕ → ℕ → Mat2) (hK : ∀ s a b c d, Y K s a b c d = 0) (Z : ℕ → Mat)
    (hY : ∀ l, ∀ a < 4 * D, ∀ b, ∀ c < 4 * D, ∀ d,
      Z l (a + 4 * D * b) (c + 4 * D * d) = inns (Y l) a b c d - outs D T (Y (l + 1)) a b c d)
    (hZ : ∀ l < K, ∀ c < ns, ∀ x : ℕ → ℝ, 0 ≤ ∑ a ∈ range (cnt c), ∑ b ∈ range (cnt c), x a * Z l (st c a) (st c b) * x b)
    (k) (hL : 2 * (k + K) + 4 ≤ L) : 0 ≤ S.ω (2 * k + 4) (nf D T k (outs D T (Y 0))) := by
  have key : ∀ l ≤ K, S.ω (2 * (k + l) + 4) (nf D T (k + l) (outs D T (Y l))) ≤
      S.ω (2 * k + 4) (nf D T k (outs D T (Y 0))) := by
    intro l; induction l with
    --> ⊢ 0 ≤ K → (S.ω (2 * (k + 0) + 4)) (nf D T (k + 0) (outs D T (Y 0))) ≤ …
    | zero => exact fun _ => le_rfl
    | succ l ih =>
      --> l : ℕ
      --> ih : l ≤ K → (S.ω (2 * (k + l) + 4)) (nf D T (k + l) (outs D T (Y l))) ≤ (S.ω (2 * k + 4)) (nf D T k (outs D T (Y 0)))
      --> ⊢ l + 1 ≤ K → (S.ω (2 * (k + (l + 1)) + 4)) (nf D T (k + (l + 1)) (outs D T (Y (l + 1)))) ≤ …
      refine fun hl => le_trans ?_ (ih (by omega))
      --> hl : l + 1 ≤ K  ⊢ … ≤ (S.ω (2 * (k + l) + 4)) (nf D T (k + l) (outs D T (Y l)))
      rw [← S.step D T (k + l) (by omega), ← add_assoc, ← sub_nonneg, ← map_sub]
      --> ⊢ 0 ≤ (S.ω (2 * (k + l + 1) + 4)) (nf D T (k + l + 1) (inns (Y l)) - nf D T (k + l + 1) (outs D T (Y (l + 1))))
      refine S.pos' _ _ (by omega) fun c φ _ hc => ?_
      --> c : ℕ;  φ : V;  x✝ : Supp (2 * (k + l + 1) + 4) φ;  hc : ∀ (w : W), downs w ≠ c → φ w = 0
      --> ⊢ 0 ≤ ((nf D T (k + l + 1) (inns (Y l)) - nf D T (k + l + 1) (outs D T (Y (l + 1)))) φ) φ
      refine (h.psd (Z l) (hZ l hl) (fun i => node D T (k + l + 1) (i % (4 * D)) (i / (4 * D)) φ) (Q + c - (k + l + 1))
        fun i hi e => ?_).trans_eq ?_
      --> i : ℕ;  hi : i < 4 * D * (4 * D);  e : sec i ≠ Q + c - (k + l + 1)
      --> ⊢ (node D T (k + l + 1) (i % (4 * D)) (i / (4 * D))) φ = 0
      · have hb := Nat.div_lt_of_lt_mul hi
        --> hb : i / (4 * D) < 4 * D
        have ha : i % (4 * D) < 4 * D := Nat.mod_lt i (Nat.zero_lt_of_lt hb)
        have := hq _ ha _ hb
        --> this : sec (i % (4 * D) + 4 * D * (i / (4 * D))) + q (i % (4 * D) / 4) = Q + q (i / (4 * D) / 4) + i % (4 * D) % 2 + i % (4 * D) / 2 % 2 + i / (4 * D) % 2 + i / (4 * D) / 2 % 2
        rw [Nat.mod_add_div] at this
        --> this : sec i + q (i % (4 * D) / 4) = …
        generalize i % (4 * D) = a at ha this ⊢; generalize i / (4 * D) = b at this ⊢
        --> a : ℕ;  ha : a < 4 * D;  b : ℕ
        --> this : sec i + q (a / 4) = Q + q (b / 4) + a % 2 + a / 2 % 2 + b % 2 + b / 2 % 2
        --> ⊢ (node D T (k + l + 1) a b) φ = 0
        rw [node_apply]; refine core_charge D T q hT _ (a := a / 4) (by omega) _ _ fun w hw => hc _ ?_
        --> w : W;  hw : q (b / 4) + (k + l + 1) = q (a / 4) + downs w
        --> ⊢ downs ((fun x => two (a % 4) ++ x) ((fun x => x ++ two (b % 4)) w)) ≠ c
        simp only [downs_append, downs_two]; /-> ⊢ a % 4 % 2 + a % 4 / 2 % 2 + (downs w + (b % 4 % 2 + b % 4 / 2 % 2)) ≠ c -/ omega
      --> ⊢ ∑ i ∈ range (4 * D * (4 * D)), ∑ j ∈ range (4 * D * (4 * D)), Z l i j * ((node D T (k + l + 1) (i % (4 * D)) (i / (4 * D))) φ * (node D T (k + l + 1) (j % (4 * D)) (j / (4 * D))) φ) = …
      · simp only [LinearMap.sub_apply, nf_apply, ← sum_sub_distrib, sum_digits (4 * D)]
        refine rcongr fun a ha => sum_comm.trans (rcongr fun c hc => ?_)
        --> hc✝ : ∀ (w : W), downs w ≠ c✝ → φ w = 0;  a : ℕ;  ha : a < 4 * D;  hc : c < 4 * D  ⊢ (long)
        simp only [hY l a ha _ c hc, low_part ha, low_part hc, high_part ha, high_part hc, sub_mul]
  simpa [nf, outs, out, hK] using key K le_rfl

def back (amp : ℕ → ℕ → ℕ → ℝ) (P : ℕ) (f : Mat) (i : ℕ) : ℝ :=
  ∑ a ∈ range D, ∑ b ∈ range D, amp (i / 4 % P) a b * f (i % 4 + 4 * a) (i / 4 / P + 4 * b)

lemma State.top (amp : ℕ → ℕ → ℕ → ℕ → ℝ) (h0 : ∀ w a b, amp 0 w a b = ind a b)
    (h1 : ∀ k w a b, amp (k + 1) w a b = ∑ c ∈ range D, T a (w % 4) c * amp k (w / 4) c b) (k) (hL : 2 * k + 4 ≤ L) (Z) :
    S.ω (2 * k + 4) (nf D T k Z) =
      S.E (2 * k + 4) fun i j => back D (amp k) (2 ^ (2 * k)) (fun c d => back D (amp k) (2 ^ (2 * k)) (fun a b => Z a b c d) i) j := by
  have c : ∀ k a b φ, core D T k a b φ = ∑ w ∈ words (2 * k), amp k (enc w) a b * φ w := by
    intro k; induction k with
    --> ⊢ ∀ (a b : ℕ) (φ : V), (core D T 0 a b) φ = ∑ w ∈ words (2 * 0), amp 0 (enc w) a b * φ w
    | zero => simp [core_zero, h0]
    | succ k ih =>
      --> hL : 2 * k✝ + 4 ≤ L
      --> ih : ∀ (a b : ℕ) (φ : V), (core D T k a b) φ = ∑ w ∈ words (2 * k), amp k (enc w) a b * φ w
      --> ⊢ ∀ (a b : ℕ) (φ : V), (core D T (k + 1) a b) φ = ∑ w ∈ words (2 * (k + 1)), amp (k + 1) (enc w) a b * φ w
      intro a b φ
      --> a b : ℕ;  φ : V
      rw [core_left, sum_four, show 2 * (k + 1) = 2 + 2 * k by omega, sum_words_add]
      --> ⊢ ∑ w ∈ words 2, ∑ c ∈ range D, T a (enc w) c * (core D T k c b) ((pre (two (enc w))) φ) = ∑ x ∈ words 2, ∑ y ∈ words (2 * k), amp (k + 1) (enc (x ++ y)) a b * φ (x ++ y)
      refine wcongr fun s hs => ?_
      --> s : W;  hs : List.length s = 2
      --> ⊢ ∑ c ∈ range D, T a (enc s) c * (core D T k c b) ((pre (two (enc s))) φ) = ∑ y ∈ words (2 * k), amp (k + 1) (enc (s ++ y)) a b * φ (s ++ y)
      simp only [ih, h1, enc_two hs, low_part (lt_four hs), high_part (lt_four hs), two_enc hs, mul_sum, sum_mul, mul_assoc]
      --> ⊢ ∑ x ∈ range D, ∑ i ∈ words (2 * k), T a (enc s) x * (amp k (enc i) x b * (pre s) φ i) = ∑ x ∈ words (2 * k), ∑ x_1 ∈ range D, T a (enc s) x_1 * (amp k (enc x) x_1 b * φ (s ++ x))
      exact sum_comm
  refine S.congr hL fun φ _ => ?_
  --> φ : V;  x✝ : Supp (2 * k + 4) φ  ⊢ ((nf D T k Z) φ) φ = ((form (2 * k + 4) …) φ) φ
  have adj : ∀ f : Mat, ∑ a ∈ range (4 * D), ∑ b ∈ range (4 * D), f a b * node D T k a b φ =
      ∑ w ∈ words (2 * k + 4), back D (amp k) (2 ^ (2 * k)) f (enc w) * φ w := fun f => by
    --> f : Mat
    --> ⊢ ∑ a ∈ range (4 * D), ∑ b ∈ range (4 * D), f a b * (node D T k a b) φ = ∑ w ∈ words (2 * k + 4), back D (amp k) (2 ^ (2 * k)) f (enc w) * φ w
    rw [show 2 * k + 4 = 2 + (2 * k + 2) by omega, sum_words_add]
    --> ⊢ … = ∑ x ∈ words 2, ∑ y ∈ words (2 * k + 2), back D (amp k) (2 ^ (2 * k)) f (enc (x ++ y)) * φ (x ++ y)
    simp only [sum_digits, sum_four, sum_words_add (2 * k) 2]
    --> ⊢ ∑ w ∈ words 2, ∑ y ∈ range D, ∑ w_1 ∈ words 2, ∑ y_1 ∈ range D, f (enc w + 4 * y) (enc w_1 + 4 * y_1) * (node D T k (enc w + 4 * y) (enc w_1 + 4 * y_1)) φ = ∑ x ∈ words 2, ∑ x_1 ∈ words (2 * k), ∑ y ∈ words 2, back D (amp k) (2 ^ (2 * k)) f (enc (x ++ (x_1 ++ y))) * φ (x ++ (x_1 ++ y))
    refine wcongr fun s hs => sum_comm.trans (Eq.trans (wcongr fun t ht => ?_) sum_comm)
    --> s : W;  hs : List.length s = 2;  t : W;  ht : List.length t = 2
    --> ⊢ ∑ x ∈ range D, ∑ y ∈ range D, f (enc s + 4 * x) (enc t + 4 * y) * (node D T k (enc s + 4 * x) (enc t + 4 * y)) φ = ∑ y ∈ words (2 * k), back D (amp k) (2 ^ (2 * k)) f (enc (s ++ (y ++ t))) * φ (s ++ (y ++ t))
    simp only [back, node_apply, c, enc_two hs, low_part (lt_four hs), high_part (lt_four hs), low_part (lt_four ht),
      high_part (lt_four ht), two_enc hs, two_enc ht, mul_sum, sum_mul]
    --> ⊢ ∑ x ∈ range D, ∑ x_1 ∈ range D, ∑ i ∈ words (2 * k), f (enc s + 4 * x) (enc t + 4 * x_1) * (amp k (enc i) x x_1 * (post t) ((pre s) φ) i) = ∑ x ∈ words (2 * k), ∑ x_1 ∈ range D, ∑ i ∈ range D, amp k (enc (x ++ t) % 2 ^ (2 * k)) x_1 i * f (enc s + 4 * x_1) (enc (x ++ t) / 2 ^ (2 * k) + 4 * i) * φ (s ++ (x ++ t))
    refine (rcongr fun _ _ => sum_comm).trans (sum_comm.trans (wcongr fun w hw => rcongr fun _ _ => rcongr fun _ _ => ?_))
    --> w : W;  hw : List.length w = 2 * k;  x✝² : x✝³ < D;  x✝ : x✝¹ < D
    --> ⊢ f (enc s + 4 * x✝³) (enc t + 4 * x✝¹) * (amp k (enc w) x✝³ x✝¹ * (post t) ((pre s) φ) w) = amp k (enc (w ++ t) % 2 ^ (2 * k)) x✝³ x✝¹ * f (enc s + 4 * x✝³) (enc (w ++ t) / 2 ^ (2 * k) + 4 * x✝¹) * φ (s ++ (w ++ t))
    simp only [enc_mod hw, enc_div hw, post_apply, pre_apply]; /-> ⊢ … * (amp k (enc w) x✝³ x✝¹ * φ (s ++ (w ++ t))) = amp k (enc w) x✝³ x✝¹ * f (enc s + 4 * x✝³) (enc t + 4 * x✝¹) * φ (s ++ (w ++ t)) -/ ring
  rw [form, mat_apply]
  --> ⊢ ((nf D T k Z) φ) φ = ∑ u ∈ words (2 * k + 4), ∑ v ∈ words (2 * k + 4), back D (amp k) (2 ^ (2 * k)) (fun c d => back D (amp k) (2 ^ (2 * k)) (fun a b => Z a b c d) (enc u)) (enc v) * (φ u * φ v)
  trans ∑ u ∈ words (2 * k + 4), (∑ c ∈ range (4 * D), ∑ d ∈ range (4 * D),
    back D (amp k) (2 ^ (2 * k)) (fun a b => Z a b c d) (enc u) * node D T k c d φ) * φ u
  --> ⊢ ((nf D T k Z) φ) φ = ∑ u ∈ words (2 * k + 4), (∑ c ∈ range (4 * D), ∑ d ∈ range (4 * D), … * (node D T k c d) φ) * φ u
  · rw [nf_apply, rcongr fun _ _ => sum_comm, swap_pairs]
    --> ⊢ ∑ c ∈ range (4 * D), ∑ d ∈ range (4 * D), ∑ a ∈ range (4 * D), ∑ b ∈ range (4 * D), Z a b c d * ((node D T k a b) φ * (node D T k c d) φ) = …
    simp only [sum_mul]
    --> ⊢ … = ∑ x ∈ words (2 * k + 4), ∑ x_1 ∈ range (4 * D), ∑ i ∈ range (4 * D), back D (amp k) (2 ^ (2 * k)) (fun a b => Z a b x_1 i) (enc x) * (node D T k x_1 i) φ * φ x
    refine Eq.trans (rcongr fun c _ => Eq.trans (rcongr fun d _ => ?_) sum_comm) sum_comm
    --> c : ℕ;  x✝¹ : c < 4 * D;  d : ℕ;  x✝ : d < 4 * D
    --> ⊢ … = ∑ y ∈ words (2 * k + 4), back D (amp k) (2 ^ (2 * k)) (fun a b => Z a b c d) (enc y) * (node D T k c d) φ * φ y
    simp only [← mul_assoc, mul_right_comm _ _ (φ _), ← sum_mul, adj]
  --> ⊢ ∑ u ∈ words (2 * k + 4), (∑ c ∈ range (4 * D), ∑ d ∈ range (4 * D), … * (node D T k c d) φ) * φ u = ∑ u ∈ words (2 * k + 4), ∑ v ∈ words (2 * k + 4), back D (amp k) (2 ^ (2 * k)) (fun c d => back D (amp k) (2 ^ (2 * k)) (fun a b => Z a b c d) (enc u)) (enc v) * (φ u * φ v)
  · simp only [adj, sum_mul]; /-> ⊢ ∑ x ∈ words (2 * k + 4), ∑ i ∈ words (2 * k + 4), back D (amp k) (2 ^ (2 * k)) (fun a b => back D (amp k) (2 ^ (2 * k)) (fun a_1 b_1 => Z a_1 b_1 a b) (enc x)) (enc i) * φ i * φ x = … -/ exact wcongr fun _ _ => wcongr fun _ _ => by ring

end
end Boot

namespace Boot

lemma J_eq : Numerics.J = secondNeighbour := by norm_num [Numerics.J, secondNeighbour]

lemma digits_lt {a b A B : ℕ} (ha : a < A) (hb : b < B) : a + A * b < A * B := by nlinarith

variable {L : ℕ} (S : State L)

lemma State.E_ind {n} (h : n ≤ L) : S.E n Numerics.ind = 1 := by
  rw [← S.one' h]
  --> ⊢ S.E n Numerics.ind = (S.ω n) (one n)
  exact (S.rep h fun u v hu hv => by simp [one_apply, δ, hv, Numerics.ind, enc_inj hu hv, eq_comm]).symm

lemma State.E_ham (h : 3 ≤ L) : S.E 3 (Numerics.Hm 1) = S.ω 3 ham := by rw [S.energy h, ← J_eq]; /-> ⊢ S.E 3 (Numerics.Hm 1) = S.E 3 (Hm Numerics.J 1) -/ rfl

/-- The correlation, as measured on a window of `n` sites. -/
noncomputable def observed (n : ℕ) : ℝ := Numerics.sign * S.E n fun i j =>
  if i / Numerics.reach = j / Numerics.reach then Numerics.pairM (i % Numerics.reach) (j % Numerics.reach) else 0

end Boot

/-! # The inequalities that the numerical facts give for the window `_a` -/
set_option maxSynthPendingDepth 3
namespace Boot
open Finset
open Numerics hiding ind sw mv Hm pairM zero half sign bound
noncomputable section

lemma chain_a (facts : Facts) {L} (S : State L) (hL : 2 * (k_a + K_a) + 4 ≤ L) : 0 ≤ S.E (n_a + 2) G_a := by
  have ⟨hlink, hpc_a, hsmall_a, hlarge_a, hT_a, hsect_a, hcharge_a, hchain_a, hpiece_a, hsigns_a, hwindow_a, hpc_b, hsmall_b, hlarge_b, hT_b, hsect_b, hcharge_b, hchain_b, hpiece_b, hsigns_b, hwindow_b, hsizes, hlower, hupper, hlight, hheavy, hmain, _⟩ := facts
  --> hlink : ∀ i < 16, ∀ j < 16, link i j ≠ 0 ∨ Numerics.Hm 2 i j = 0
  --> hpc_a : pc 0 = 0 ∧ ∀ i < P2_a, pc i = i % 2 + pc (i / 2)
  --> hsmall_a : (∀ i < P_a, pc i < n_a + 1 ∧ pos i < cnt n_a (pc i) ∧ st (pc i) (pos i) = i) ∧ ∀ c < n_a + 1, ∀ t < cnt n_a c, st c t < P_a ∧ pc (st c t) = c ∧ pos (st c t) = t
  --> hlarge_a : (∀ i < P2_a, pc i < n_a + 3 ∧ pos i < cnt (n_a + 2) (pc i) ∧ st (pc i) (pos i) = i) ∧ ∀ c < n_a + 3, ∀ t < cnt (n_a + 2) c, st c t < P2_a ∧ pc (st c t) = c ∧ pos (st c t) = t
  --> hT_a : ∀ a < D_a, ∀ s < 4, ∀ b < D_a, charge_a b + 1 = charge_a a + s % 2 + s / 2 % 2 ∨ T_a a s b = 0
  --> hsect_a : (∀ i < 4 * D_a * (4 * D_a), csec_a i < ns_a ∧ cpos_a i < ccnt_a (csec_a i) ∧ cst_a (csec_a i) (cpos_a i) = i) ∧ ∀ c < ns_a, ∀ t < ccnt_a c, cst_a c t < 4 * D_a * (4 * D_a) ∧ csec_a (cst_a c t) = c ∧ cpos_a (cst_a c t) = t
  --> hcharge_a : ∀ a < 4 * D_a, ∀ b < 4 * D_a, csec_a (a + 4 * D_a * b) + charge_a (a / 4) = size_a 8 + charge_a (b / 4) + a % 2 + a / 2 % 2 + b % 2 + b / 2 % 2
  --> hchain_a : ∀ l < K_a, ∀ c < ns_a, psd (ccnt_a c) fun i j => step_a l (cst_a c i % (4 * D_a)) (cst_a c i / (4 * D_a)) (cst_a c j % (4 * D_a)) (cst_a c j / (4 * D_a))
  --> hpiece_a : ∀ i < P_a, ∀ r < R_a, ∀ f < 4, ∀ p < 4, ∀ u < P_a, pc u = sector_a p i ∨ piece_a r f p i u = offset_a f
  --> hsigns_a : ∀ c < nc_a, 0 ≤ coef_a c 0 ∧ 0 ≤ coef_a c 3 ∧ 0 ≤ coef_a c 4
  --> hwindow_a : ∀ z < nc_a * (n_a + 3), psd (cnt (n_a + 2) (z / nc_a)) fun a b => Z_a (z % nc_a) (st (z / nc_a) a) (st (z / nc_a) b) (Ktable_a (st (z / nc_a) a) b) (Gtable_a (st (z / nc_a) a) b)
  --> hpc_b : pc 0 = 0 ∧ ∀ i < P2_b, pc i = i % 2 + pc (i / 2)
  --> hsmall_b : (∀ i < P_b, pc i < n_b + 1 ∧ pos i < cnt n_b (pc i) ∧ st (pc i) (pos i) = i) ∧ ∀ c < n_b + 1, ∀ t < cnt n_b c, st c t < P_b ∧ pc (st c t) = c ∧ pos (st c t) = t
  --> hlarge_b : (∀ i < P2_b, pc i < n_b + 3 ∧ pos i < cnt (n_b + 2) (pc i) ∧ st (pc i) (pos i) = i) ∧ ∀ c < n_b + 3, ∀ t < cnt (n_b + 2) c, st c t < P2_b ∧ pc (st c t) = c ∧ pos (st c t) = t
  --> hT_b : ∀ a < D_b, ∀ s < 4, ∀ b < D_b, charge_b b + 1 = charge_b a + s % 2 + s / 2 % 2 ∨ T_b a s b = 0
  --> hsect_b : (∀ i < 4 * D_b * (4 * D_b), csec_b i < ns_b ∧ cpos_b i < ccnt_b (csec_b i) ∧ cst_b (csec_b i) (cpos_b i) = i) ∧ ∀ c < ns_b, ∀ t < ccnt_b c, cst_b c t < 4 * D_b * (4 * D_b) ∧ csec_b (cst_b c t) = c ∧ cpos_b (cst_b c t) = t
  --> hcharge_b : ∀ a < 4 * D_b, ∀ b < 4 * D_b, csec_b (a + 4 * D_b * b) + charge_b (a / 4) = size_b 8 + charge_b (b / 4) + a % 2 + a / 2 % 2 + b % 2 + b / 2 % 2
  --> hchain_b : ∀ l < K_b, ∀ c < ns_b, psd (ccnt_b c) fun i j => step_b l (cst_b c i % (4 * D_b)) (cst_b c i / (4 * D_b)) (cst_b c j % (4 * D_b)) (cst_b c j / (4 * D_b))
  --> hpiece_b : ∀ i < P_b, ∀ r < R_b, ∀ f < 4, ∀ p < 4, ∀ u < P_b, pc u = sector_b p i ∨ piece_b r f p i u = offset_b f
  --> hsigns_b : ∀ c < nc_b, 0 ≤ coef_b c 0 ∧ 0 ≤ coef_b c 3 ∧ 0 ≤ coef_b c 4
  --> hwindow_b : ∀ z < nc_b * (n_b + 3), psd (cnt (n_b + 2) (z / nc_b)) fun a b => Z_b (z % nc_b) (st (z / nc_b) a) (st (z / nc_b) b) (Ktable_b (st (z / nc_b) a) b) (Gtable_b (st (z / nc_b) a) b)
  --> hsizes : between + 2 ≤ n_a + 2 ∧ 2 < nc_a ∧ 1 < nc_b
  --> hlower : coef_b 0 0 = 0 ∧ coef_b 0 1 = 0 ∧ coef_b 0 2 = 1 ∧ coef_b 0 3 = 0 ∧ edge 0 ≤ excess_b 0
  --> hupper : coef_b 1 0 = 0 ∧ coef_b 1 1 = 0 ∧ coef_b 1 2 < 0 ∧ 0 ≤ edge 1 ∧ coef_b 1 2 * edge 1 ≤ excess_b 1
  --> hlight : coef_a 0 1 = 1 ∧ ∀ i < 2, 2 * coef_a 0 3 * edge i < 1 ∧ weight 0 + edge i * (coef_a 0 2 - 2 * coef_a 0 3 * weight 0) ≤ excess_a 0
  --> hheavy : coef_a 1 1 = -1 ∧ ∀ i < 2, -1 < 2 * coef_a 1 3 * edge i ∧ edge i * (coef_a 1 2 - 2 * coef_a 1 3 * weight 1) - weight 1 ≤ excess_a 1
  --> hmain : coef_a 2 1 = 0 ∧ ∀ i < 2, ∀ j < 2, edge i * (coef_a 2 2 - 2 * coef_a 2 3 * weight j) < excess_a 2
  --> right✝ : True
  have guard : ∀ s b c y, (if used_a s b c = 0 then 0 else turn_a s b c * y) = turn_a s b c * y := fun s b c y => by
    --> s b c : ℕ;  y : ℝ  ⊢ (if used_a s b c = 0 then 0 else turn_a s b c * y) = turn_a s b c * y
    by_cases h : turn_a s b c = 0 <;> simp [used_a, h]
  have eo : ∀ l s a b c d, out_a l s a b c d = out D_a (turn T_a s) (Y_a l s) a b c d := fun l s a b c d => by
    --> l s a b c d : ℕ  ⊢ out_a l s a b c d = out D_a (turn T_a s) (Y_a l s) a b c d
    simp only [out_a, guard]; /-> ⊢ ∑ x ∈ range D_a, turn_a s b x * ∑ x_1 ∈ range D_a, turn_a s d x_1 * Y_a l s a x c x_1 = … -/ rfl
  have := S.chain D_a T_a charge_a hT_a (sec := csec_a) (pos := cpos_a) (cnt := ccnt_a) (st := cst_a) hsect_a _ hcharge_a
    K_a Y_a (fun _ _ _ _ _ => if_neg (lt_irrefl _))
    (fun l i j => step_a l (i % (4 * D_a)) (i / (4 * D_a)) (j % (4 * D_a)) (j / (4 * D_a)))
    (fun l a ha b c hc d => by simp only [low_part ha, low_part hc, high_part ha, high_part hc, step_a, eo]; /-> l a : ℕ;  ha : a < 4 * D_a;  b c : ℕ;  hc : c < 4 * D_a;  d : ℕ  ⊢ inn_a l 0 a b c d + inn_a l 1 b a d c - (out D_a (turn T_a 0) (Y_a (l + 1) 0) a b c d + out D_a (turn T_a 1) (Y_a (l + 1) 1) b a d c) = inns (Y_a l) a b c d - outs D_a T_a (Y_a (l + 1)) a b c d -/ rfl)
    hchain_a k_a hL
  --> this : 0 ≤ (S.ω (2 * k_a + 4)) (nf D_a T_a k_a (outs D_a T_a (Y_a 0)))
  rw [S.top D_a T_a amp_a (fun _ _ _ => by rw [amp_a]; rfl) (fun _ _ _ _ => by rw [amp_a]; simp) k_a (by omega)] at this
  --> this : 0 ≤ S.E (2 * k_a + 4) fun i j => back D_a (amp_a k_a) (2 ^ (2 * k_a)) (fun c d => back D_a (amp_a k_a) (2 ^ (2 * k_a)) (fun a b => outs D_a T_a (Y_a 0) a b c d) i) j
  exact this.trans_eq (S.E_congr fun i _ j _ => by simp only [G_a, Ghalf_a, first_a, eo, back, outs, Q_a])

def A_a (r : ℕ) : Mat := fun u i => ((Aint_a r i u : ℝ) - 33554432) * unit_a r

lemma gram_eq_a (facts : Facts) {r p q i j} (f g) (hr : r < R_a) (hp : p < 4) (hq : q < 4) (hi : i < 2 ^ n_a)
    (hj : j < 2 ^ n_a) (hf : f < 4 := by decide) (hg : g < 4 := by decide) : gram_a r f g p q i j = ∑ u ∈ range (2 ^ n_a),
      ((piece_a r f p i u : ℝ) - offset_a f) * unit_a r * (((piece_a r g q j u : ℝ) - offset_a g) * unit_a r) := by
  have ⟨hlink, hpc_a, hsmall_a, hlarge_a, hT_a, hsect_a, hcharge_a, hchain_a, hpiece_a, hsigns_a, hwindow_a, hpc_b, hsmall_b, hlarge_b, hT_b, hsect_b, hcharge_b, hchain_b, hpiece_b, hsigns_b, hwindow_b, hsizes, hlower, hupper, hlight, hheavy, hmain, _⟩ := facts
  --> hlink : ∀ i < 16, ∀ j < 16, link i j ≠ 0 ∨ Numerics.Hm 2 i j = 0
  --> hpc_a : pc 0 = 0 ∧ ∀ i < P2_a, pc i = i % 2 + pc (i / 2)
  --> hsmall_a : (∀ i < P_a, pc i < n_a + 1 ∧ pos i < cnt n_a (pc i) ∧ st (pc i) (pos i) = i) ∧ ∀ c < n_a + 1, ∀ t < cnt n_a c, st c t < P_a ∧ pc (st c t) = c ∧ pos (st c t) = t
  --> hlarge_a : (∀ i < P2_a, pc i < n_a + 3 ∧ pos i < cnt (n_a + 2) (pc i) ∧ st (pc i) (pos i) = i) ∧ ∀ c < n_a + 3, ∀ t < cnt (n_a + 2) c, st c t < P2_a ∧ pc (st c t) = c ∧ pos (st c t) = t
  --> hT_a : ∀ a < D_a, ∀ s < 4, ∀ b < D_a, charge_a b + 1 = charge_a a + s % 2 + s / 2 % 2 ∨ T_a a s b = 0
  --> hsect_a : (∀ i < 4 * D_a * (4 * D_a), csec_a i < ns_a ∧ cpos_a i < ccnt_a (csec_a i) ∧ cst_a (csec_a i) (cpos_a i) = i) ∧ ∀ c < ns_a, ∀ t < ccnt_a c, cst_a c t < 4 * D_a * (4 * D_a) ∧ csec_a (cst_a c t) = c ∧ cpos_a (cst_a c t) = t
  --> hcharge_a : ∀ a < 4 * D_a, ∀ b < 4 * D_a, csec_a (a + 4 * D_a * b) + charge_a (a / 4) = size_a 8 + charge_a (b / 4) + a % 2 + a / 2 % 2 + b % 2 + b / 2 % 2
  --> hchain_a : ∀ l < K_a, ∀ c < ns_a, psd (ccnt_a c) fun i j => step_a l (cst_a c i % (4 * D_a)) (cst_a c i / (4 * D_a)) (cst_a c j % (4 * D_a)) (cst_a c j / (4 * D_a))
  --> hpiece_a : ∀ i < P_a, ∀ r < R_a, ∀ f < 4, ∀ p < 4, ∀ u < P_a, pc u = sector_a p i ∨ piece_a r f p i u = offset_a f
  --> hsigns_a : ∀ c < nc_a, 0 ≤ coef_a c 0 ∧ 0 ≤ coef_a c 3 ∧ 0 ≤ coef_a c 4
  --> hwindow_a : ∀ z < nc_a * (n_a + 3), psd (cnt (n_a + 2) (z / nc_a)) fun a b => Z_a (z % nc_a) (st (z / nc_a) a) (st (z / nc_a) b) (Ktable_a (st (z / nc_a) a) b) (Gtable_a (st (z / nc_a) a) b)
  --> hpc_b : pc 0 = 0 ∧ ∀ i < P2_b, pc i = i % 2 + pc (i / 2)
  --> hsmall_b : (∀ i < P_b, pc i < n_b + 1 ∧ pos i < cnt n_b (pc i) ∧ st (pc i) (pos i) = i) ∧ ∀ c < n_b + 1, ∀ t < cnt n_b c, st c t < P_b ∧ pc (st c t) = c ∧ pos (st c t) = t
  --> hlarge_b : (∀ i < P2_b, pc i < n_b + 3 ∧ pos i < cnt (n_b + 2) (pc i) ∧ st (pc i) (pos i) = i) ∧ ∀ c < n_b + 3, ∀ t < cnt (n_b + 2) c, st c t < P2_b ∧ pc (st c t) = c ∧ pos (st c t) = t
  --> hT_b : ∀ a < D_b, ∀ s < 4, ∀ b < D_b, charge_b b + 1 = charge_b a + s % 2 + s / 2 % 2 ∨ T_b a s b = 0
  --> hsect_b : (∀ i < 4 * D_b * (4 * D_b), csec_b i < ns_b ∧ cpos_b i < ccnt_b (csec_b i) ∧ cst_b (csec_b i) (cpos_b i) = i) ∧ ∀ c < ns_b, ∀ t < ccnt_b c, cst_b c t < 4 * D_b * (4 * D_b) ∧ csec_b (cst_b c t) = c ∧ cpos_b (cst_b c t) = t
  --> hcharge_b : ∀ a < 4 * D_b, ∀ b < 4 * D_b, csec_b (a + 4 * D_b * b) + charge_b (a / 4) = size_b 8 + charge_b (b / 4) + a % 2 + a / 2 % 2 + b % 2 + b / 2 % 2
  --> hchain_b : ∀ l < K_b, ∀ c < ns_b, psd (ccnt_b c) fun i j => step_b l (cst_b c i % (4 * D_b)) (cst_b c i / (4 * D_b)) (cst_b c j % (4 * D_b)) (cst_b c j / (4 * D_b))
  --> hpiece_b : ∀ i < P_b, ∀ r < R_b, ∀ f < 4, ∀ p < 4, ∀ u < P_b, pc u = sector_b p i ∨ piece_b r f p i u = offset_b f
  --> hsigns_b : ∀ c < nc_b, 0 ≤ coef_b c 0 ∧ 0 ≤ coef_b c 3 ∧ 0 ≤ coef_b c 4
  --> hwindow_b : ∀ z < nc_b * (n_b + 3), psd (cnt (n_b + 2) (z / nc_b)) fun a b => Z_b (z % nc_b) (st (z / nc_b) a) (st (z / nc_b) b) (Ktable_b (st (z / nc_b) a) b) (Gtable_b (st (z / nc_b) a) b)
  --> hsizes : between + 2 ≤ n_a + 2 ∧ 2 < nc_a ∧ 1 < nc_b
  --> hlower : coef_b 0 0 = 0 ∧ coef_b 0 1 = 0 ∧ coef_b 0 2 = 1 ∧ coef_b 0 3 = 0 ∧ edge 0 ≤ excess_b 0
  --> hupper : coef_b 1 0 = 0 ∧ coef_b 1 1 = 0 ∧ coef_b 1 2 < 0 ∧ 0 ≤ edge 1 ∧ coef_b 1 2 * edge 1 ≤ excess_b 1
  --> hlight : coef_a 0 1 = 1 ∧ ∀ i < 2, 2 * coef_a 0 3 * edge i < 1 ∧ weight 0 + edge i * (coef_a 0 2 - 2 * coef_a 0 3 * weight 0) ≤ excess_a 0
  --> hheavy : coef_a 1 1 = -1 ∧ ∀ i < 2, -1 < 2 * coef_a 1 3 * edge i ∧ edge i * (coef_a 1 2 - 2 * coef_a 1 3 * weight 1) - weight 1 ≤ excess_a 1
  --> hmain : coef_a 2 1 = 0 ∧ ∀ i < 2, ∀ j < 2, edge i * (coef_a 2 2 - 2 * coef_a 2 3 * weight j) < excess_a 2
  --> right✝ : True
  have z1 := fun u hu => (hpiece_a i hi r hr f hf p hp u hu).resolve_left
  --> z1 : ∀ u < P_a, ¬pc u = sector_a p i → piece_a r f p i u = offset_a f
  have z2 := fun u hu => (hpiece_a j hj r hr g hg q hq u hu).resolve_left
  --> z2 : ∀ u < P_a, ¬pc u = sector_a q j → piece_a r g q j u = offset_a g
  have c1 : ∀ w v y z c, cached_a r f w v y z c = dot_a y z c := fun w v y z c =>
    ite_eq_right_iff.2 fun h => by rw [dots_a, if_pos h.2.1, h.2.2.1, h.2.2.2.1, h.2.2.2.2]
  have c2 : ∀ w v y z c, product_a r f w v y z c = dot_a y z c := fun w v y z c => by
    --> w v y z c : ℕ  ⊢ product_a r f w v y z c = dot_a y z c
    rw [product_a, c1, c1]; /-> ⊢ (if v ≤ w then dot_a y z c else dot_a z y c) = dot_a y z c -/ exact ite_eq_left_iff.2 fun _ => rcongr fun _ _ => mul_comm _ _
  simp only [gram_a, c2, dot_a]; split_ifs with e
  --> e : sector_a q j = sector_a p i
  --> ⊢ (↑(∑ t ∈ range (cnt n_a (sector_a p i)), X_a (f + 4 * (p + 4 * (r + R_a * i))) t * X_a (g + 4 * (q + 4 * (r + R_a * j))) t) - ↑(offset_a g * Xsum_a (f + 4 * (p + 4 * (r + R_a * i))) (sector_a p i)) + (↑(cnt n_a (sector_a p i) * offset_a f * offset_a g) - ↑(offset_a f * Xsum_a (g + 4 * (q + 4 * (r + R_a * j))) (sector_a p i)))) * unit_a r * unit_a r = …
  · rw [Sect.sum (n := 2 ^ n_a) (sec := pc) (pos := pos) (cnt := cnt n_a) (st := st) hsmall_a (c := sector_a p i)
      (Nat.lt_succ_of_le (min_le_right _ _)) _ fun u hu h => by simp [z1 u hu h]]
    --> ⊢ … = ∑ t ∈ range (cnt n_a (sector_a p i)), (↑(piece_a r f p i (st (sector_a p i) t)) - ↑(offset_a f)) * unit_a r * ((↑(piece_a r g q j (st (sector_a p i) t)) - ↑(offset_a g)) * unit_a r)
    have x : ∀ f < 4, ∀ p < 4, ∀ i t, t < cnt n_a (sector_a p i) →
        X_a (f + 4 * (p + 4 * (r + R_a * i))) t = piece_a r f p i (st (sector_a p i) t) := fun f hf p hp i t ht => by
      --> hp✝ : p✝ < 4;  hi : i✝ < 2 ^ n_a;  hf✝ : f✝ < 4
      --> z1 : ∀ u < P_a, ¬pc u = sector_a p✝ i✝ → piece_a r f✝ p✝ i✝ u = offset_a f✝
      --> c1 : ∀ (w v y z c : ℕ), cached_a r f✝ w v y z c = dot_a y z c
      --> c2 : ∀ (w v y z c : ℕ), product_a r f✝ w v y z c = dot_a y z c;  e : sector_a q j = sector_a p✝ i✝
      --> t : ℕ;  ht : t < cnt n_a (sector_a p i)
      --> ⊢ X_a (f + 4 * (p + 4 * (r + R_a * i))) t = piece_a r f p i (st (sector_a p i) t)
      simp only [X_a, low_part hf, high_part hf, low_part hp, high_part hp, low_part hr, high_part hr, if_pos ht]
    have c : ∀ n a b : ℕ, n * a * b = ∑ _t ∈ range n, a * b := by simp [mul_assoc]
    rw [c]; simp only [Xsum_a]; push_cast
    simp only [mul_sum, ← sum_sub_distrib, ← sum_add_distrib, sum_mul]
    --> ⊢ ∑ i_1 ∈ range (cnt n_a (sector_a p i)), (↑(X_a (f + 4 * (p + 4 * (r + R_a * i))) i_1) * ↑(X_a (g + 4 * (q + 4 * (r + R_a * j))) i_1) - ↑(offset_a g) * ↑(X_a (f + 4 * (p + 4 * (r + R_a * i))) i_1) + (↑(offset_a f) * ↑(offset_a g) - ↑(offset_a f) * ↑(X_a (g + 4 * (q + 4 * (r + R_a * j))) i_1))) * unit_a r * unit_a r = …
    exact rcongr fun t ht => by rw [x f hf p hp i t ht, x g hg q hq j t (e ▸ ht), e]; /-> t : ℕ;  ht : t < cnt n_a (sector_a p i)  ⊢ (… * … - ↑(offset_a g) * ↑(piece_a r f p i (st (sector_a p i) t)) + (↑(offset_a f) * ↑(offset_a g) - ↑(offset_a f) * ↑(piece_a r g q j (st (sector_a p i) t)))) * unit_a r * unit_a r = (↑(piece_a r f p i (st (sector_a p i) t)) - ↑(offset_a f)) * unit_a r * ((↑(piece_a r g q j (st (sector_a p i) t)) - ↑(offset_a g)) * unit_a r) -/ ring
  --> e : ¬sector_a q j = sector_a p i
  --> ⊢ 0 = ∑ u ∈ range (2 ^ n_a), (↑(piece_a r f p i u) - ↑(offset_a f)) * unit_a r * ((↑(piece_a r g q j u) - ↑(offset_a g)) * unit_a r)
  · refine (sum_eq_zero fun u hu => ?_).symm
    --> u : ℕ;  hu : u ∈ range (2 ^ n_a)
    --> ⊢ (↑(piece_a r f p i u) - ↑(offset_a f)) * unit_a r * ((↑(piece_a r g q j u) - ↑(offset_a g)) * unit_a r) = 0
    by_cases h : pc u = sector_a p i
    --> h : pc u = sector_a p i
    · simp [z2 u (mem_range.1 hu) (by omega)]
    --> h : ¬pc u = sector_a p i
    · simp [z1 u (mem_range.1 hu) h]

lemma N_eq_a (facts : Facts) {r i j} (hr : r < R_a) (hi : i < 2 ^ n_a) (hj : j < 2 ^ n_a) :
    N_a r j i = -∑ u ∈ range (2 ^ (n_a + 2)), A_a r u i * A_a r u j := by
  rw [N_a, show 2 ^ (n_a + 2) = 4 * 2 ^ n_a by ring, sum_digits]
  --> ⊢ -∑ p ∈ range 4, gram_a r 0 0 p p i j = -∑ x ∈ range 4, ∑ y ∈ range (2 ^ n_a), A_a r (x + 4 * y) i * A_a r (x + 4 * y) j
  exact congrArg _ (rcongr fun p hp => by rw [gram_eq_a facts 0 0 hr hp hp hi hj]; /-> p : ℕ;  hp : p < 4  ⊢ ∑ u ∈ range (2 ^ n_a), (↑(piece_a r 0 p i u) - ↑(offset_a 0)) * unit_a r * ((↑(piece_a r 0 p j u) - ↑(offset_a 0)) * unit_a r) = ∑ y ∈ range (2 ^ n_a), A_a r (p + 4 * y) i * A_a r (p + 4 * y) j -/ simp [piece_a, offset_a, A_a])

lemma linked_a (facts : Facts) {a b} (ha : a < 16) (hb : b < 16) (y : ℝ) :
    (if link a b = 0 then 0 else Numerics.Hm 2 a b * y) = Hm secondNeighbour 2 a b * y := by
  have ⟨hlink, hpc_a, hsmall_a, hlarge_a, hT_a, hsect_a, hcharge_a, hchain_a, hpiece_a, hsigns_a, hwindow_a, hpc_b, hsmall_b, hlarge_b, hT_b, hsect_b, hcharge_b, hchain_b, hpiece_b, hsigns_b, hwindow_b, hsizes, hlower, hupper, hlight, hheavy, hmain, _⟩ := facts
  --> hlink : ∀ i < 16, ∀ j < 16, link i j ≠ 0 ∨ Numerics.Hm 2 i j = 0
  --> hpc_a : pc 0 = 0 ∧ ∀ i < P2_a, pc i = i % 2 + pc (i / 2)
  --> hsmall_a : (∀ i < P_a, pc i < n_a + 1 ∧ pos i < cnt n_a (pc i) ∧ st (pc i) (pos i) = i) ∧ ∀ c < n_a + 1, ∀ t < cnt n_a c, st c t < P_a ∧ pc (st c t) = c ∧ pos (st c t) = t
  --> hlarge_a : (∀ i < P2_a, pc i < n_a + 3 ∧ pos i < cnt (n_a + 2) (pc i) ∧ st (pc i) (pos i) = i) ∧ ∀ c < n_a + 3, ∀ t < cnt (n_a + 2) c, st c t < P2_a ∧ pc (st c t) = c ∧ pos (st c t) = t
  --> hT_a : ∀ a < D_a, ∀ s < 4, ∀ b < D_a, charge_a b + 1 = charge_a a + s % 2 + s / 2 % 2 ∨ T_a a s b = 0
  --> hsect_a : (∀ i < 4 * D_a * (4 * D_a), csec_a i < ns_a ∧ cpos_a i < ccnt_a (csec_a i) ∧ cst_a (csec_a i) (cpos_a i) = i) ∧ ∀ c < ns_a, ∀ t < ccnt_a c, cst_a c t < 4 * D_a * (4 * D_a) ∧ csec_a (cst_a c t) = c ∧ cpos_a (cst_a c t) = t
  --> hcharge_a : ∀ a < 4 * D_a, ∀ b < 4 * D_a, csec_a (a + 4 * D_a * b) + charge_a (a / 4) = size_a 8 + charge_a (b / 4) + a % 2 + a / 2 % 2 + b % 2 + b / 2 % 2
  --> hchain_a : ∀ l < K_a, ∀ c < ns_a, psd (ccnt_a c) fun i j => step_a l (cst_a c i % (4 * D_a)) (cst_a c i / (4 * D_a)) (cst_a c j % (4 * D_a)) (cst_a c j / (4 * D_a))
  --> hpiece_a : ∀ i < P_a, ∀ r < R_a, ∀ f < 4, ∀ p < 4, ∀ u < P_a, pc u = sector_a p i ∨ piece_a r f p i u = offset_a f
  --> hsigns_a : ∀ c < nc_a, 0 ≤ coef_a c 0 ∧ 0 ≤ coef_a c 3 ∧ 0 ≤ coef_a c 4
  --> hwindow_a : ∀ z < nc_a * (n_a + 3), psd (cnt (n_a + 2) (z / nc_a)) fun a b => Z_a (z % nc_a) (st (z / nc_a) a) (st (z / nc_a) b) (Ktable_a (st (z / nc_a) a) b) (Gtable_a (st (z / nc_a) a) b)
  --> hpc_b : pc 0 = 0 ∧ ∀ i < P2_b, pc i = i % 2 + pc (i / 2)
  --> hsmall_b : (∀ i < P_b, pc i < n_b + 1 ∧ pos i < cnt n_b (pc i) ∧ st (pc i) (pos i) = i) ∧ ∀ c < n_b + 1, ∀ t < cnt n_b c, st c t < P_b ∧ pc (st c t) = c ∧ pos (st c t) = t
  --> hlarge_b : (∀ i < P2_b, pc i < n_b + 3 ∧ pos i < cnt (n_b + 2) (pc i) ∧ st (pc i) (pos i) = i) ∧ ∀ c < n_b + 3, ∀ t < cnt (n_b + 2) c, st c t < P2_b ∧ pc (st c t) = c ∧ pos (st c t) = t
  --> hT_b : ∀ a < D_b, ∀ s < 4, ∀ b < D_b, charge_b b + 1 = charge_b a + s % 2 + s / 2 % 2 ∨ T_b a s b = 0
  --> hsect_b : (∀ i < 4 * D_b * (4 * D_b), csec_b i < ns_b ∧ cpos_b i < ccnt_b (csec_b i) ∧ cst_b (csec_b i) (cpos_b i) = i) ∧ ∀ c < ns_b, ∀ t < ccnt_b c, cst_b c t < 4 * D_b * (4 * D_b) ∧ csec_b (cst_b c t) = c ∧ cpos_b (cst_b c t) = t
  --> hcharge_b : ∀ a < 4 * D_b, ∀ b < 4 * D_b, csec_b (a + 4 * D_b * b) + charge_b (a / 4) = size_b 8 + charge_b (b / 4) + a % 2 + a / 2 % 2 + b % 2 + b / 2 % 2
  --> hchain_b : ∀ l < K_b, ∀ c < ns_b, psd (ccnt_b c) fun i j => step_b l (cst_b c i % (4 * D_b)) (cst_b c i / (4 * D_b)) (cst_b c j % (4 * D_b)) (cst_b c j / (4 * D_b))
  --> hpiece_b : ∀ i < P_b, ∀ r < R_b, ∀ f < 4, ∀ p < 4, ∀ u < P_b, pc u = sector_b p i ∨ piece_b r f p i u = offset_b f
  --> hsigns_b : ∀ c < nc_b, 0 ≤ coef_b c 0 ∧ 0 ≤ coef_b c 3 ∧ 0 ≤ coef_b c 4
  --> hwindow_b : ∀ z < nc_b * (n_b + 3), psd (cnt (n_b + 2) (z / nc_b)) fun a b => Z_b (z % nc_b) (st (z / nc_b) a) (st (z / nc_b) b) (Ktable_b (st (z / nc_b) a) b) (Gtable_b (st (z / nc_b) a) b)
  --> hsizes : between + 2 ≤ n_a + 2 ∧ 2 < nc_a ∧ 1 < nc_b
  --> hlower : coef_b 0 0 = 0 ∧ coef_b 0 1 = 0 ∧ coef_b 0 2 = 1 ∧ coef_b 0 3 = 0 ∧ edge 0 ≤ excess_b 0
  --> hupper : coef_b 1 0 = 0 ∧ coef_b 1 1 = 0 ∧ coef_b 1 2 < 0 ∧ 0 ≤ edge 1 ∧ coef_b 1 2 * edge 1 ≤ excess_b 1
  --> hlight : coef_a 0 1 = 1 ∧ ∀ i < 2, 2 * coef_a 0 3 * edge i < 1 ∧ weight 0 + edge i * (coef_a 0 2 - 2 * coef_a 0 3 * weight 0) ≤ excess_a 0
  --> hheavy : coef_a 1 1 = -1 ∧ ∀ i < 2, -1 < 2 * coef_a 1 3 * edge i ∧ edge i * (coef_a 1 2 - 2 * coef_a 1 3 * weight 1) - weight 1 ≤ excess_a 1
  --> hmain : coef_a 2 1 = 0 ∧ ∀ i < 2, ∀ j < 2, edge i * (coef_a 2 2 - 2 * coef_a 2 3 * weight j) < excess_a 2
  --> right✝ : True
  rw [← J_eq]; change _ = Numerics.Hm 2 a b * y
  --> ⊢ (if link a b = 0 then 0 else Numerics.Hm 2 a b * y) = Numerics.Hm 2 a b * y
  obtain h | h := hlink a ha b hb <;> simp [h]

lemma Hdrift_eq_a (facts : Facts) (kind c) {i j} (hi : i < 2 ^ (n_a + 2)) (hj : j < 2 ^ (n_a + 2)) :
    Hdrift_a kind c i j = KM n_a (2 * k_a) ind (drift_a kind c) i j := by
  refine Eq.trans ?_ (KM_one (2 * k_a) _ hi j).symm
  have a : i / P_a < 4 := Nat.div_lt_of_lt_mul (by rwa [pow_add] at hi)
  have b : j / P_a < 4 := Nat.div_lt_of_lt_mul (by rwa [pow_add] at hj)
  have d : i % P_a / Q_a < 4 := Nat.div_lt_of_lt_mul ((Nat.mod_lt _ (Nat.two_pow_pos _)).trans_eq (pow_add 2 (2 * k_a) 2))
  have e : ∀ i j, Hcached_a kind c i j = Hinner_a kind c i j := fun i j =>
    ite_eq_right_iff.2 fun h => by rw [Hcache_a, h.1, h.2.1, h.2.2]
  simp only [Hdrift_a, e]
  refine congrArg₂ _ (congrArg₂ _ ?_ ?_) ?_
  --> ⊢ (∑ q ∈ range 4, if link (i % 4 + 4 * (i / 4 % 4)) (j % 4 + 4 * q) = 0 then 0 else Numerics.Hm 2 (i % 4 + 4 * (i / 4 % 4)) (j % 4 + 4 * q) * drift_a kind c (q + 4 * (i / 4 / 4)) (j / 4)) = ∑ q ∈ range 4, Hm secondNeighbour 2 (i % 4 + 4 * (i / 4 % 4)) (j % 4 + 4 * q) * drift_a kind c (q + 4 * (i / 4 / 4)) (j / 4)
  · exact rcongr fun q hq => linked_a facts (by omega) (by omega) _
  --> ⊢ (if i / P_a = j / P_a then Hinner_a kind c (i % P_a) (j % P_a) else 0) = if i / 2 ^ (2 * k_a + 2) = j / 2 ^ (2 * k_a + 2) then act secondNeighbour (2 * k_a) (fun v => drift_a kind c v (j % 2 ^ (2 * k_a + 2))) (i % 2 ^ (2 * k_a + 2)) else 0
  · rw [← J_eq]; /-> ⊢ … = if … then act J (2 * k_a) … (i % 2 ^ (2 * k_a + 2)) else 0 -/ rfl
  · exact rcongr fun q hq => linked_a facts (a := i % P_a / Q_a + 4 * (i / P_a)) (b := q + 4 * (j / P_a)) (by omega) (by omega) _

lemma AHA_eq_a (facts : Facts) {r i j} (hr : r < R_a) (hi : i < 2 ^ (n_a + 2)) (hj : j < 2 ^ (n_a + 2)) :
    AHA_a r i j = KM n_a n_a (A_a r) (A_a r) i j := by
  rw [pow_add] at hi hj
  --> hi : i < 2 ^ n_a * 2 ^ 2;  hj : j < 2 ^ n_a * 2 ^ 2
  have a : i / 2 ^ n_a < 4 := Nat.div_lt_of_lt_mul hi
  have b : j / 2 ^ n_a < 4 := Nat.div_lt_of_lt_mul hj
  have li := Nat.mod_lt i (Nat.two_pow_pos n_a)
  --> li : i % 2 ^ n_a < 2 ^ n_a
  have lj := Nat.mod_lt j (Nat.two_pow_pos n_a)
  --> lj : j % 2 ^ n_a < 2 ^ n_a
  unfold AHA_a P_a KM
  refine congrArg₂ _ (congrArg₂ _ ?_ (if_congr Iff.rfl ?_ rfl)) ?_
  --> ⊢ (∑ p ∈ range 4, ∑ q ∈ range 4, if link (i % 4 + 4 * p) (j % 4 + 4 * q) = 0 then 0 else Numerics.Hm 2 (i % 4 + 4 * p) (j % 4 + 4 * q) * gram_a r 0 0 p q (i / 4) (j / 4)) = ∑ p ∈ range 4, ∑ q ∈ range 4, Hm secondNeighbour 2 (i % 4 + 4 * p) (j % 4 + 4 * q) * ∑ u ∈ range (2 ^ n_a), A_a r (p + 4 * u) (i / 4) * A_a r (q + 4 * u) (j / 4)
  · refine rcongr fun p hp => rcongr fun q hq => ?_
    --> p : ℕ;  hp : p < 4;  q : ℕ;  hq : q < 4  ⊢ (if … then 0 else …) = …
    rw [linked_a facts (by omega) (by omega), gram_eq_a facts 0 0 hr hp hq (by omega) (by omega)]
    --> ⊢ … * ∑ u ∈ range (2 ^ n_a), (↑(piece_a r 0 p (i / 4) u) - ↑(offset_a 0)) * unit_a r * ((↑(piece_a r 0 q (j / 4) u) - ↑(offset_a 0)) * unit_a r) = Hm secondNeighbour 2 (i % 4 + 4 * p) (j % 4 + 4 * q) * …
    simp [piece_a, offset_a, A_a]
  --> ⊢ AHAinner_a r (i % 2 ^ n_a) (j % 2 ^ n_a) = ∑ u ∈ range (2 ^ (n_a + 2)), A_a r u (i % 2 ^ n_a) * act secondNeighbour n_a (fun v => A_a r v (j % 2 ^ n_a)) u
  · rw [AHAinner_a, N_eq_a facts hr li lj, show 2 ^ (n_a + 2) = 4 * 2 ^ n_a by ring, sum_digits, sum_digits,
      sum_div, mul_neg, mul_sum, mul_sum, ← sum_neg_distrib, ← sum_add_distrib, ← sum_add_distrib]
    --> ⊢ ∑ x ∈ range 4, (gram_a r 0 2 x x (i % 2 ^ n_a) (j % 2 ^ n_a) / 2 + Jhalf * gram_a r 0 3 x x (i % 2 ^ n_a) (j % 2 ^ n_a) + -(Jdiag * ↑n_a * ∑ y ∈ range (2 ^ n_a), A_a r (x + 4 * y) (i % 2 ^ n_a) * A_a r (x + 4 * y) (j % 2 ^ n_a))) = ∑ x ∈ range 4, ∑ y ∈ range (2 ^ n_a), A_a r (x + 4 * y) (i % 2 ^ n_a) * act secondNeighbour n_a (fun v => A_a r v (j % 2 ^ n_a)) (x + 4 * y)
    refine rcongr fun p hp => ?_
    --> p : ℕ;  hp : p < 4
    --> ⊢ gram_a r 0 2 p p (i % 2 ^ n_a) (j % 2 ^ n_a) / 2 + Jhalf * gram_a r 0 3 p p (i % 2 ^ n_a) (j % 2 ^ n_a) + -(Jdiag * ↑n_a * ∑ y ∈ range (2 ^ n_a), A_a r (p + 4 * y) (i % 2 ^ n_a) * A_a r (p + 4 * y) (j % 2 ^ n_a)) = ∑ y ∈ range (2 ^ n_a), A_a r (p + 4 * y) (i % 2 ^ n_a) * act secondNeighbour n_a (fun v => A_a r v (j % 2 ^ n_a)) (p + 4 * y)
    rw [gram_eq_a facts 0 2 hr hp hp li lj, gram_eq_a facts 0 3 hr hp hp li lj,
      sum_div, mul_sum, mul_sum, ← sum_neg_distrib, ← sum_add_distrib, ← sum_add_distrib]
    --> ⊢ ∑ x ∈ range (2 ^ n_a), ((↑(piece_a r 0 p (i % 2 ^ n_a) x) - ↑(offset_a 0)) * unit_a r * ((↑(piece_a r 2 p (j % 2 ^ n_a) x) - ↑(offset_a 2)) * unit_a r) / 2 + Jhalf * ((↑(piece_a r 0 p (i % 2 ^ n_a) x) - ↑(offset_a 0)) * unit_a r * ((↑(piece_a r 3 p (j % 2 ^ n_a) x) - ↑(offset_a 3)) * unit_a r)) + -(Jdiag * ↑n_a * (A_a r (p + 4 * x) (i % 2 ^ n_a) * A_a r (p + 4 * x) (j % 2 ^ n_a)))) = …
    refine rcongr fun u _ => ?_
    --> u : ℕ;  x✝ : u < 2 ^ n_a  ⊢ (long)
    simp only [act, sum_sub_distrib, sum_add_distrib, ← sum_div, ← mul_sum]
    simp only [A_a, ← sum_mul, sum_sub_distrib, sum_const, card_range, nsmul_eq_mul]
    simp only [piece_a, offset_a, Jhalf, Jdiag, J_eq, Nat.reduceEqDiff, Nat.reduceLT, Nat.reduceSub, if_true, if_false,
      Nat.cast_sum, Nat.cast_mul, Nat.cast_ofNat, show Numerics.mv = mv from rfl]
    ring
  --> ⊢ (∑ p ∈ range 4, ∑ q ∈ range 4, if link (p + 4 * (i / 2 ^ n_a)) (q + 4 * (j / 2 ^ n_a)) = 0 then 0 else Numerics.Hm 2 (p + 4 * (i / 2 ^ n_a)) (q + 4 * (j / 2 ^ n_a)) * gram_a r 1 1 p q (i % 2 ^ n_a) (j % 2 ^ n_a)) = ∑ p ∈ range 4, ∑ q ∈ range 4, Hm secondNeighbour 2 (p + 4 * (i / 2 ^ n_a)) (q + 4 * (j / 2 ^ n_a)) * ∑ u ∈ range (2 ^ n_a), A_a r (u + 2 ^ n_a * p) (i % 2 ^ n_a) * A_a r (u + 2 ^ n_a * q) (j % 2 ^ n_a)
  · refine rcongr fun p hp => rcongr fun q hq => ?_
    --> p : ℕ;  hp : p < 4;  q : ℕ;  hq : q < 4  ⊢ (if … then 0 else …) = …
    rw [linked_a facts (by omega) (by omega), gram_eq_a facts 1 1 hr hp hq li lj]
    --> ⊢ … * ∑ u ∈ range (2 ^ n_a), (↑(piece_a r 1 p (i % 2 ^ n_a) u) - ↑(offset_a 1)) * unit_a r * ((↑(piece_a r 1 q (j % 2 ^ n_a) u) - ↑(offset_a 1)) * unit_a r) = Hm secondNeighbour 2 (p + 4 * (i / 2 ^ n_a)) (q + 4 * (j / 2 ^ n_a)) * …
    simp [piece_a, offset_a, A_a, P_a]

lemma window_a (facts : Facts) {L} (S : State L) (hL : n_a + 2 ≤ L) {c} (hc : c < nc_a) :
    0 ≤ S.E (n_a + 2) fun i j => Z_a c i j (optimal_a i j) (G_a i j) := by
  have ⟨hlink, hpc_a, hsmall_a, hlarge_a, hT_a, hsect_a, hcharge_a, hchain_a, hpiece_a, hsigns_a, hwindow_a, hpc_b, hsmall_b, hlarge_b, hT_b, hsect_b, hcharge_b, hchain_b, hpiece_b, hsigns_b, hwindow_b, hsizes, hlower, hupper, hlight, hheavy, hmain, _⟩ := facts
  --> hlink : ∀ i < 16, ∀ j < 16, link i j ≠ 0 ∨ Numerics.Hm 2 i j = 0
  --> hpc_a : pc 0 = 0 ∧ ∀ i < P2_a, pc i = i % 2 + pc (i / 2)
  --> hsmall_a : (∀ i < P_a, pc i < n_a + 1 ∧ pos i < cnt n_a (pc i) ∧ st (pc i) (pos i) = i) ∧ ∀ c < n_a + 1, ∀ t < cnt n_a c, st c t < P_a ∧ pc (st c t) = c ∧ pos (st c t) = t
  --> hlarge_a : (∀ i < P2_a, pc i < n_a + 3 ∧ pos i < cnt (n_a + 2) (pc i) ∧ st (pc i) (pos i) = i) ∧ ∀ c < n_a + 3, ∀ t < cnt (n_a + 2) c, st c t < P2_a ∧ pc (st c t) = c ∧ pos (st c t) = t
  --> hT_a : ∀ a < D_a, ∀ s < 4, ∀ b < D_a, charge_a b + 1 = charge_a a + s % 2 + s / 2 % 2 ∨ T_a a s b = 0
  --> hsect_a : (∀ i < 4 * D_a * (4 * D_a), csec_a i < ns_a ∧ cpos_a i < ccnt_a (csec_a i) ∧ cst_a (csec_a i) (cpos_a i) = i) ∧ ∀ c < ns_a, ∀ t < ccnt_a c, cst_a c t < 4 * D_a * (4 * D_a) ∧ csec_a (cst_a c t) = c ∧ cpos_a (cst_a c t) = t
  --> hcharge_a : ∀ a < 4 * D_a, ∀ b < 4 * D_a, csec_a (a + 4 * D_a * b) + charge_a (a / 4) = size_a 8 + charge_a (b / 4) + a % 2 + a / 2 % 2 + b % 2 + b / 2 % 2
  --> hchain_a : ∀ l < K_a, ∀ c < ns_a, psd (ccnt_a c) fun i j => step_a l (cst_a c i % (4 * D_a)) (cst_a c i / (4 * D_a)) (cst_a c j % (4 * D_a)) (cst_a c j / (4 * D_a))
  --> hpiece_a : ∀ i < P_a, ∀ r < R_a, ∀ f < 4, ∀ p < 4, ∀ u < P_a, pc u = sector_a p i ∨ piece_a r f p i u = offset_a f
  --> hsigns_a : ∀ c < nc_a, 0 ≤ coef_a c 0 ∧ 0 ≤ coef_a c 3 ∧ 0 ≤ coef_a c 4
  --> hwindow_a : ∀ z < nc_a * (n_a + 3), psd (cnt (n_a + 2) (z / nc_a)) fun a b => Z_a (z % nc_a) (st (z / nc_a) a) (st (z / nc_a) b) (Ktable_a (st (z / nc_a) a) b) (Gtable_a (st (z / nc_a) a) b)
  --> hpc_b : pc 0 = 0 ∧ ∀ i < P2_b, pc i = i % 2 + pc (i / 2)
  --> hsmall_b : (∀ i < P_b, pc i < n_b + 1 ∧ pos i < cnt n_b (pc i) ∧ st (pc i) (pos i) = i) ∧ ∀ c < n_b + 1, ∀ t < cnt n_b c, st c t < P_b ∧ pc (st c t) = c ∧ pos (st c t) = t
  --> hlarge_b : (∀ i < P2_b, pc i < n_b + 3 ∧ pos i < cnt (n_b + 2) (pc i) ∧ st (pc i) (pos i) = i) ∧ ∀ c < n_b + 3, ∀ t < cnt (n_b + 2) c, st c t < P2_b ∧ pc (st c t) = c ∧ pos (st c t) = t
  --> hT_b : ∀ a < D_b, ∀ s < 4, ∀ b < D_b, charge_b b + 1 = charge_b a + s % 2 + s / 2 % 2 ∨ T_b a s b = 0
  --> hsect_b : (∀ i < 4 * D_b * (4 * D_b), csec_b i < ns_b ∧ cpos_b i < ccnt_b (csec_b i) ∧ cst_b (csec_b i) (cpos_b i) = i) ∧ ∀ c < ns_b, ∀ t < ccnt_b c, cst_b c t < 4 * D_b * (4 * D_b) ∧ csec_b (cst_b c t) = c ∧ cpos_b (cst_b c t) = t
  --> hcharge_b : ∀ a < 4 * D_b, ∀ b < 4 * D_b, csec_b (a + 4 * D_b * b) + charge_b (a / 4) = size_b 8 + charge_b (b / 4) + a % 2 + a / 2 % 2 + b % 2 + b / 2 % 2
  --> hchain_b : ∀ l < K_b, ∀ c < ns_b, psd (ccnt_b c) fun i j => step_b l (cst_b c i % (4 * D_b)) (cst_b c i / (4 * D_b)) (cst_b c j % (4 * D_b)) (cst_b c j / (4 * D_b))
  --> hpiece_b : ∀ i < P_b, ∀ r < R_b, ∀ f < 4, ∀ p < 4, ∀ u < P_b, pc u = sector_b p i ∨ piece_b r f p i u = offset_b f
  --> hsigns_b : ∀ c < nc_b, 0 ≤ coef_b c 0 ∧ 0 ≤ coef_b c 3 ∧ 0 ≤ coef_b c 4
  --> hwindow_b : ∀ z < nc_b * (n_b + 3), psd (cnt (n_b + 2) (z / nc_b)) fun a b => Z_b (z % nc_b) (st (z / nc_b) a) (st (z / nc_b) b) (Ktable_b (st (z / nc_b) a) b) (Gtable_b (st (z / nc_b) a) b)
  --> hsizes : between + 2 ≤ n_a + 2 ∧ 2 < nc_a ∧ 1 < nc_b
  --> hlower : coef_b 0 0 = 0 ∧ coef_b 0 1 = 0 ∧ coef_b 0 2 = 1 ∧ coef_b 0 3 = 0 ∧ edge 0 ≤ excess_b 0
  --> hupper : coef_b 1 0 = 0 ∧ coef_b 1 1 = 0 ∧ coef_b 1 2 < 0 ∧ 0 ≤ edge 1 ∧ coef_b 1 2 * edge 1 ≤ excess_b 1
  --> hlight : coef_a 0 1 = 1 ∧ ∀ i < 2, 2 * coef_a 0 3 * edge i < 1 ∧ weight 0 + edge i * (coef_a 0 2 - 2 * coef_a 0 3 * weight 0) ≤ excess_a 0
  --> hheavy : coef_a 1 1 = -1 ∧ ∀ i < 2, -1 < 2 * coef_a 1 3 * edge i ∧ edge i * (coef_a 1 2 - 2 * coef_a 1 3 * weight 1) - weight 1 ≤ excess_a 1
  --> hmain : coef_a 2 1 = 0 ∧ ∀ i < 2, ∀ j < 2, edge i * (coef_a 2 2 - 2 * coef_a 2 3 * weight j) < excess_a 2
  --> right✝ : True
  refine S.E_pos (sec := pc) (pos := pos) (cnt := cnt (n_a + 2)) (st := st) hL hlarge_a hpc_a.1 hpc_a.2 _ fun s hs x => ?_
  --> s : ℕ;  hs : s < n_a + 3;  x : ℕ → ℝ
  have := hwindow_a (c + nc_a * s) (digits_lt hc hs) x
  rw [low_part hc, high_part hc] at this
  refine this.trans_eq (rcongr fun a ha => rcongr fun b hb => ?_)
  --> a : ℕ;  ha : a < cnt (n_a + 2) s;  b : ℕ;  hb : b < cnt (n_a + 2) s
  --> ⊢ x a * (fun a b => Z_a c (st s a) (st s b) (Ktable_a (st s a) b) (Gtable_a (st s a) b)) a b * x b = …
  simp only [Ktable_a, Gtable_a, (hlarge_a.2 s hs a ha).2.1, if_pos hb]

theorem inequalities_a (facts : Facts) : ∀ᶠ L in Filter.atTop, ∀ S : State L, S.Ground ham → ∃ m, 0 ≤ m ∧ ∀ c < nc_a,
    excess_a c ≤ coef_a c 0 * (observed S (n_a + 2) - Numerics.bound) + coef_a c 1 * m +
      (S.ω 3 ham - mu) * (coef_a c 2 - 2 * coef_a c 3 * m) := by
  have hη : 0 < eta := by norm_num [eta]
  have h1 := (range R_a).eventually_all.2 fun r hr => optimality' (2 * k_a) (A_a r) (drift_a 0 r) (fun i j => -1 * N_a r j i)
    (fun i hi j hj => by rw [N_eq_a facts (mem_range.1 hr) hi hj, neg_one_mul, neg_neg]; /-> r : ℕ;  hr : r ∈ range R_a;  i : ℕ;  hi : i < 2 ^ (2 * k_a + 2);  j : ℕ;  hj : j < 2 ^ (2 * k_a + 2)  ⊢ ∑ u ∈ range (2 ^ (n_a + 2)), A_a r u i * A_a r u j = ∑ u ∈ range (2 ^ (2 * k_a + 2 + 2)), A_a r u i * A_a r u j -/ rfl)
    (fun i hi j hj => by
      --> r : ℕ;  hr : r ∈ range R_a;  i : ℕ;  hi : i < 2 ^ (2 * k_a + 2);  j : ℕ;  hj : j < 2 ^ (2 * k_a + 2)
      --> ⊢ drift_a 0 r i j + drift_a 0 r j i + 2 * (-1 * N_a r j i) = 0
      simp only [drift_a, if_true, N_eq_a facts (mem_range.1 hr) hi hj, N_eq_a facts (mem_range.1 hr) hj hi, mul_comm (A_a r _ j)]
      --> ⊢ -∑ u ∈ range (2 ^ (n_a + 2)), A_a r u i * A_a r u j + -∑ x ∈ range (2 ^ (n_a + 2)), A_a r x i * A_a r x j + 2 * (-1 * -∑ u ∈ range (2 ^ (n_a + 2)), A_a r u i * A_a r u j) = 0
      ring) eta hη
  --> h1 : ∀ᶠ (x : ℕ) in Filter.atTop, ∀ i ∈ range R_a, ∀ (S : State x), S.Ground ham → (0 ≤ S.E (2 * k_a + 2) fun i_1 j => -1 * N_a i j i_1) ∧ (2 * (S.ω 3) ham * S.E (2 * k_a + 2) fun i_1 j => -1 * N_a i j i_1) - eta ≤ S.E (2 * k_a + 2 + 2) (KM (2 * k_a + 2) (2 * k_a + 2) (A_a i) (A_a i)) + S.E (2 * k_a + 2 + 2) (KM (2 * k_a + 2) (2 * k_a) ind (drift_a 0 i))
  have h2 := (range nc_a).eventually_all.2 fun c _ => optimality' (2 * k_a) (fun _ _ => 0) (drift_a 1 c) (fun _ _ => 0)
    (by simp) (fun i _ j _ => by simp only [drift_a, one_ne_zero, if_false]; ring) eta hη
  --> h2 : ∀ᶠ (x : ℕ) in Filter.atTop, ∀ i ∈ range nc_a, ∀ (S : State x), S.Ground ham → (0 ≤ S.E (2 * k_a + 2) fun x x_1 => 0) ∧ (2 * (S.ω 3) ham * S.E (2 * k_a + 2) fun x x_1 => 0) - eta ≤ S.E (2 * k_a + 2 + 2) (KM (2 * k_a + 2) (2 * k_a + 2) (fun x x_1 => 0) fun x x_1 => 0) + S.E (2 * k_a + 2 + 2) (KM (2 * k_a + 2) (2 * k_a) ind (drift_a 1 i))
  filter_upwards [h1, h2, Filter.eventually_ge_atTop (2 * (k_a + K_a) + 4)] with L h1 h2 hL S hS
  --> L : ℕ;  h1 : ∀ i ∈ range R_a, ∀ (S : State L), …;  h2 : ∀ i ∈ range nc_a, ∀ (S : State L), …
  --> hL : 2 * (k_a + K_a) + 4 ≤ L;  S : State L;  hS : S.Ground ham
  have en : 2 * k_a + 2 = n_a := rfl
  rw [en] at h1 h2
  --> h1 : ∀ i ∈ range R_a, ∀ (S : State L), S.Ground ham → (0 ≤ S.E n_a fun i_1 j => -1 * N_a i j i_1) ∧ (2 * (S.ω 3) ham * S.E n_a fun i_1 j => -1 * N_a i j i_1) - eta ≤ S.E (n_a + 2) (KM n_a n_a (A_a i) (A_a i)) + S.E (n_a + 2) (KM n_a (2 * k_a) ind (drift_a 0 i))
  --> h2 : ∀ i ∈ range nc_a, ∀ (S : State L), S.Ground ham → (0 ≤ S.E n_a fun x x_1 => 0) ∧ (2 * (S.ω 3) ham * S.E n_a fun x x_1 => 0) - eta ≤ S.E (n_a + 2) (KM n_a n_a (fun x x_1 => 0) fun x x_1 => 0) + S.E (n_a + 2) (KM n_a (2 * k_a) ind (drift_a 1 i))
  have hn : n_a + 2 ≤ L := by omega
  refine ⟨∑ r ∈ range R_a, S.E n_a fun i j => -1 * N_a r j i, sum_nonneg fun r hr => (h1 r hr S hS).1, fun c hc => ?_⟩
  --> c : ℕ;  hc : c < nc_a
  --> ⊢ excess_a c ≤ (… + coef_a c 1 * ∑ r ∈ range R_a, S.E n_a fun i j => -1 * N_a r j i) + ((S.ω 3) ham - mu) * (coef_a c 2 - 2 * coef_a c 3 * ∑ r ∈ range R_a, S.E n_a fun i j => -1 * N_a r j i)
  have hK := sum_le_sum fun r hr => (h1 r hr S hS).2
  --> hK : ∑ i ∈ range R_a, ((2 * (S.ω 3) ham * S.E n_a fun i_1 j => -1 * N_a i j i_1) - eta) ≤ ∑ i ∈ range R_a, (S.E (n_a + 2) (KM n_a n_a (A_a i) (A_a i)) + S.E (n_a + 2) (KM n_a (2 * k_a) ind (drift_a 0 i)))
  have eK : S.E (n_a + 2) optimal_a = ∑ r ∈ range R_a,
      (S.E (n_a + 2) (KM n_a n_a (A_a r) (A_a r)) + S.E (n_a + 2) (KM n_a (2 * k_a) ind (drift_a 0 r))) := by
    simp only [← S.E_add, ← S.E_sum]
    --> ⊢ S.E (n_a + 2) optimal_a = S.E (n_a + 2) fun i j => ∑ r ∈ range R_a, (KM n_a n_a (A_a r) (A_a r) i j + KM n_a (2 * k_a) ind (drift_a 0 r) i j)
    exact S.E_congr fun i hi j hj => rcongr fun r hr => by rw [AHA_eq_a facts hr hi hj, Hdrift_eq_a facts _ _ hi hj]
  rw [← eK, sum_sub_distrib, ← mul_sum, sum_const, card_range, nsmul_eq_mul] at hK
  --> hK : (2 * (S.ω 3) ham * ∑ i ∈ range R_a, …) - ↑R_a * eta ≤ S.E (n_a + 2) optimal_a
  have hC := (h2 c (mem_range.2 hc) S hS).2
  --> hC : (2 * (S.ω 3) ham * S.E n_a fun x x_1 => 0) - eta ≤ S.E (n_a + 2) (KM n_a n_a (fun x x_1 => 0) fun x x_1 => 0) + S.E (n_a + 2) (KM n_a (2 * k_a) ind (drift_a 1 c))
  rw [KM_zero, S.E_zero, S.E_zero, ← S.E_congr fun i hi j hj => Hdrift_eq_a facts 1 c hi hj] at hC
  --> hC : 2 * (S.ω 3) ham * 0 - eta ≤ 0 + S.E (n_a + 2) fun i j => Hdrift_a 1 c i j
  have hG := chain_a facts S hL
  --> hG : 0 ≤ S.E (n_a + 2) G_a
  have hZ := window_a facts S hn hc
  --> hZ : 0 ≤ S.E (n_a + 2) fun i j => Z_a c i j (optimal_a i j) (G_a i j)
  simp only [Z_a, S.E_add, S.E_sub, S.E_mul] at hZ
  rw [S.E_hi (n := n_a) (P := P_a) (by omega) hn rfl fun i j => ∑ r ∈ range R_a, N_a r j i,
    S.E_hi (n := 3) (P := 8) (by omega) hn rfl (Numerics.Hm 1), S.E_hi (n := n_a + 1) (P := P1_a) (by omega) hn rfl (shift_a c),
    S.E_lo (n := n_a + 1) hn (shift_a c), S.E_sum, S.E_ind hn, S.E_ham (by omega)] at hZ
  simp only [S.E_mul, ← mul_sum] at hK ⊢
  --> hK : 2 * (S.ω 3) ham * (-1 * ∑ i ∈ range R_a, S.E n_a fun i_1 j => N_a i j i_1) - ↑R_a * eta ≤ S.E (n_a + 2) optimal_a
  --> ⊢ excess_a c ≤ … + coef_a c 1 * (-1 * ∑ i ∈ range R_a, S.E n_a fun i_1 j => N_a i j i_1) + ((S.ω 3) ham - mu) * (coef_a c 2 - 2 * coef_a c 3 * (-1 * ∑ i ∈ range R_a, S.E n_a fun i_1 j => N_a i j i_1))
  obtain ⟨-, s3, s4⟩ : 0 ≤ coef_a c 0 ∧ 0 ≤ coef_a c 3 ∧ 0 ≤ coef_a c 4 := by
    have ⟨hlink, hpc_a, hsmall_a, hlarge_a, hT_a, hsect_a, hcharge_a, hchain_a, hpiece_a, hsigns_a, hwindow_a, hpc_b, hsmall_b, hlarge_b, hT_b, hsect_b, hcharge_b, hchain_b, hpiece_b, hsigns_b, hwindow_b, hsizes, hlower, hupper, hlight, hheavy, hmain, _⟩ := facts
    --> hlink : ∀ i < 16, ∀ j < 16, link i j ≠ 0 ∨ Numerics.Hm 2 i j = 0
    --> hpc_a : pc 0 = 0 ∧ ∀ i < P2_a, pc i = i % 2 + pc (i / 2)
    --> hsmall_a : (∀ i < P_a, pc i < n_a + 1 ∧ pos i < cnt n_a (pc i) ∧ st (pc i) (pos i) = i) ∧ ∀ c < n_a + 1, ∀ t < cnt n_a c, st c t < P_a ∧ pc (st c t) = c ∧ pos (st c t) = t
    --> hlarge_a : (∀ i < P2_a, pc i < n_a + 3 ∧ pos i < cnt (n_a + 2) (pc i) ∧ st (pc i) (pos i) = i) ∧ ∀ c < n_a + 3, ∀ t < cnt (n_a + 2) c, st c t < P2_a ∧ pc (st c t) = c ∧ pos (st c t) = t
    --> hT_a : ∀ a < D_a, ∀ s < 4, ∀ b < D_a, charge_a b + 1 = charge_a a + s % 2 + s / 2 % 2 ∨ T_a a s b = 0
    --> hsect_a : (∀ i < 4 * D_a * (4 * D_a), csec_a i < ns_a ∧ cpos_a i < ccnt_a (csec_a i) ∧ cst_a (csec_a i) (cpos_a i) = i) ∧ ∀ c < ns_a, ∀ t < ccnt_a c, cst_a c t < 4 * D_a * (4 * D_a) ∧ csec_a (cst_a c t) = c ∧ cpos_a (cst_a c t) = t
    --> hcharge_a : ∀ a < 4 * D_a, ∀ b < 4 * D_a, csec_a (a + 4 * D_a * b) + charge_a (a / 4) = size_a 8 + charge_a (b / 4) + a % 2 + a / 2 % 2 + b % 2 + b / 2 % 2
    --> hchain_a : ∀ l < K_a, ∀ c < ns_a, psd (ccnt_a c) fun i j => step_a l (cst_a c i % (4 * D_a)) (cst_a c i / (4 * D_a)) (cst_a c j % (4 * D_a)) (cst_a c j / (4 * D_a))
    --> hpiece_a : ∀ i < P_a, ∀ r < R_a, ∀ f < 4, ∀ p < 4, ∀ u < P_a, pc u = sector_a p i ∨ piece_a r f p i u = offset_a f
    --> hsigns_a : ∀ c < nc_a, 0 ≤ coef_a c 0 ∧ 0 ≤ coef_a c 3 ∧ 0 ≤ coef_a c 4
    --> hwindow_a : ∀ z < nc_a * (n_a + 3), psd (cnt (n_a + 2) (z / nc_a)) fun a b => Z_a (z % nc_a) (st (z / nc_a) a) (st (z / nc_a) b) (Ktable_a (st (z / nc_a) a) b) (Gtable_a (st (z / nc_a) a) b)
    --> hpc_b : pc 0 = 0 ∧ ∀ i < P2_b, pc i = i % 2 + pc (i / 2)
    --> hsmall_b : (∀ i < P_b, pc i < n_b + 1 ∧ pos i < cnt n_b (pc i) ∧ st (pc i) (pos i) = i) ∧ ∀ c < n_b + 1, ∀ t < cnt n_b c, st c t < P_b ∧ pc (st c t) = c ∧ pos (st c t) = t
    --> hlarge_b : (∀ i < P2_b, pc i < n_b + 3 ∧ pos i < cnt (n_b + 2) (pc i) ∧ st (pc i) (pos i) = i) ∧ ∀ c < n_b + 3, ∀ t < cnt (n_b + 2) c, st c t < P2_b ∧ pc (st c t) = c ∧ pos (st c t) = t
    --> hT_b : ∀ a < D_b, ∀ s < 4, ∀ b < D_b, charge_b b + 1 = charge_b a + s % 2 + s / 2 % 2 ∨ T_b a s b = 0
    --> hsect_b : (∀ i < 4 * D_b * (4 * D_b), csec_b i < ns_b ∧ cpos_b i < ccnt_b (csec_b i) ∧ cst_b (csec_b i) (cpos_b i) = i) ∧ ∀ c < ns_b, ∀ t < ccnt_b c, cst_b c t < 4 * D_b * (4 * D_b) ∧ csec_b (cst_b c t) = c ∧ cpos_b (cst_b c t) = t
    --> hcharge_b : ∀ a < 4 * D_b, ∀ b < 4 * D_b, csec_b (a + 4 * D_b * b) + charge_b (a / 4) = size_b 8 + charge_b (b / 4) + a % 2 + a / 2 % 2 + b % 2 + b / 2 % 2
    --> hchain_b : ∀ l < K_b, ∀ c < ns_b, psd (ccnt_b c) fun i j => step_b l (cst_b c i % (4 * D_b)) (cst_b c i / (4 * D_b)) (cst_b c j % (4 * D_b)) (cst_b c j / (4 * D_b))
    --> hpiece_b : ∀ i < P_b, ∀ r < R_b, ∀ f < 4, ∀ p < 4, ∀ u < P_b, pc u = sector_b p i ∨ piece_b r f p i u = offset_b f
    --> hsigns_b : ∀ c < nc_b, 0 ≤ coef_b c 0 ∧ 0 ≤ coef_b c 3 ∧ 0 ≤ coef_b c 4
    --> hwindow_b : ∀ z < nc_b * (n_b + 3), psd (cnt (n_b + 2) (z / nc_b)) fun a b => Z_b (z % nc_b) (st (z / nc_b) a) (st (z / nc_b) b) (Ktable_b (st (z / nc_b) a) b) (Gtable_b (st (z / nc_b) a) b)
    --> hsizes : between + 2 ≤ n_a + 2 ∧ 2 < nc_a ∧ 1 < nc_b
    --> hlower : coef_b 0 0 = 0 ∧ coef_b 0 1 = 0 ∧ coef_b 0 2 = 1 ∧ coef_b 0 3 = 0 ∧ edge 0 ≤ excess_b 0
    --> hupper : coef_b 1 0 = 0 ∧ coef_b 1 1 = 0 ∧ coef_b 1 2 < 0 ∧ 0 ≤ edge 1 ∧ coef_b 1 2 * edge 1 ≤ excess_b 1
    --> hlight : coef_a 0 1 = 1 ∧ ∀ i < 2, 2 * coef_a 0 3 * edge i < 1 ∧ weight 0 + edge i * (coef_a 0 2 - 2 * coef_a 0 3 * weight 0) ≤ excess_a 0
    --> hheavy : coef_a 1 1 = -1 ∧ ∀ i < 2, -1 < 2 * coef_a 1 3 * edge i ∧ edge i * (coef_a 1 2 - 2 * coef_a 1 3 * weight 1) - weight 1 ≤ excess_a 1
    --> hmain : coef_a 2 1 = 0 ∧ ∀ i < 2, ∀ j < 2, edge i * (coef_a 2 2 - 2 * coef_a 2 3 * weight j) < excess_a 2
    --> right✝ : True
    exact hsigns_a c hc
  rw [excess_a, observed]
  --> ⊢ coef_a c 5 - eta * (1 + ↑R_a * coef_a c 3) - coef_a c 0 * Numerics.bound ≤ coef_a c 0 * ((Numerics.sign * S.E (n_a + 2) fun i j => if i / reach = j / reach then Numerics.pairM (i % reach) (j % reach) else 0) - Numerics.bound) + … + …
  linear_combination hZ + hC + mul_le_mul_of_nonneg_left hK s3 + mul_nonneg s4 hG

end
end Boot

/-! # The inequalities that the numerical facts give for the window `_b` -/
set_option maxSynthPendingDepth 3
namespace Boot
open Finset
open Numerics hiding ind sw mv Hm pairM zero half sign bound
noncomputable section

lemma chain_b (facts : Facts) {L} (S : State L) (hL : 2 * (k_b + K_b) + 4 ≤ L) : 0 ≤ S.E (n_b + 2) G_b := by
  have ⟨hlink, hpc_a, hsmall_a, hlarge_a, hT_a, hsect_a, hcharge_a, hchain_a, hpiece_a, hsigns_a, hwindow_a, hpc_b, hsmall_b, hlarge_b, hT_b, hsect_b, hcharge_b, hchain_b, hpiece_b, hsigns_b, hwindow_b, hsizes, hlower, hupper, hlight, hheavy, hmain, _⟩ := facts
  --> hlink : ∀ i < 16, ∀ j < 16, link i j ≠ 0 ∨ Numerics.Hm 2 i j = 0
  --> hpc_a : pc 0 = 0 ∧ ∀ i < P2_a, pc i = i % 2 + pc (i / 2)
  --> hsmall_a : (∀ i < P_a, pc i < n_a + 1 ∧ pos i < cnt n_a (pc i) ∧ st (pc i) (pos i) = i) ∧ ∀ c < n_a + 1, ∀ t < cnt n_a c, st c t < P_a ∧ pc (st c t) = c ∧ pos (st c t) = t
  --> hlarge_a : (∀ i < P2_a, pc i < n_a + 3 ∧ pos i < cnt (n_a + 2) (pc i) ∧ st (pc i) (pos i) = i) ∧ ∀ c < n_a + 3, ∀ t < cnt (n_a + 2) c, st c t < P2_a ∧ pc (st c t) = c ∧ pos (st c t) = t
  --> hT_a : ∀ a < D_a, ∀ s < 4, ∀ b < D_a, charge_a b + 1 = charge_a a + s % 2 + s / 2 % 2 ∨ T_a a s b = 0
  --> hsect_a : (∀ i < 4 * D_a * (4 * D_a), csec_a i < ns_a ∧ cpos_a i < ccnt_a (csec_a i) ∧ cst_a (csec_a i) (cpos_a i) = i) ∧ ∀ c < ns_a, ∀ t < ccnt_a c, cst_a c t < 4 * D_a * (4 * D_a) ∧ csec_a (cst_a c t) = c ∧ cpos_a (cst_a c t) = t
  --> hcharge_a : ∀ a < 4 * D_a, ∀ b < 4 * D_a, csec_a (a + 4 * D_a * b) + charge_a (a / 4) = size_a 8 + charge_a (b / 4) + a % 2 + a / 2 % 2 + b % 2 + b / 2 % 2
  --> hchain_a : ∀ l < K_a, ∀ c < ns_a, psd (ccnt_a c) fun i j => step_a l (cst_a c i % (4 * D_a)) (cst_a c i / (4 * D_a)) (cst_a c j % (4 * D_a)) (cst_a c j / (4 * D_a))
  --> hpiece_a : ∀ i < P_a, ∀ r < R_a, ∀ f < 4, ∀ p < 4, ∀ u < P_a, pc u = sector_a p i ∨ piece_a r f p i u = offset_a f
  --> hsigns_a : ∀ c < nc_a, 0 ≤ coef_a c 0 ∧ 0 ≤ coef_a c 3 ∧ 0 ≤ coef_a c 4
  --> hwindow_a : ∀ z < nc_a * (n_a + 3), psd (cnt (n_a + 2) (z / nc_a)) fun a b => Z_a (z % nc_a) (st (z / nc_a) a) (st (z / nc_a) b) (Ktable_a (st (z / nc_a) a) b) (Gtable_a (st (z / nc_a) a) b)
  --> hpc_b : pc 0 = 0 ∧ ∀ i < P2_b, pc i = i % 2 + pc (i / 2)
  --> hsmall_b : (∀ i < P_b, pc i < n_b + 1 ∧ pos i < cnt n_b (pc i) ∧ st (pc i) (pos i) = i) ∧ ∀ c < n_b + 1, ∀ t < cnt n_b c, st c t < P_b ∧ pc (st c t) = c ∧ pos (st c t) = t
  --> hlarge_b : (∀ i < P2_b, pc i < n_b + 3 ∧ pos i < cnt (n_b + 2) (pc i) ∧ st (pc i) (pos i) = i) ∧ ∀ c < n_b + 3, ∀ t < cnt (n_b + 2) c, st c t < P2_b ∧ pc (st c t) = c ∧ pos (st c t) = t
  --> hT_b : ∀ a < D_b, ∀ s < 4, ∀ b < D_b, charge_b b + 1 = charge_b a + s % 2 + s / 2 % 2 ∨ T_b a s b = 0
  --> hsect_b : (∀ i < 4 * D_b * (4 * D_b), csec_b i < ns_b ∧ cpos_b i < ccnt_b (csec_b i) ∧ cst_b (csec_b i) (cpos_b i) = i) ∧ ∀ c < ns_b, ∀ t < ccnt_b c, cst_b c t < 4 * D_b * (4 * D_b) ∧ csec_b (cst_b c t) = c ∧ cpos_b (cst_b c t) = t
  --> hcharge_b : ∀ a < 4 * D_b, ∀ b < 4 * D_b, csec_b (a + 4 * D_b * b) + charge_b (a / 4) = size_b 8 + charge_b (b / 4) + a % 2 + a / 2 % 2 + b % 2 + b / 2 % 2
  --> hchain_b : ∀ l < K_b, ∀ c < ns_b, psd (ccnt_b c) fun i j => step_b l (cst_b c i % (4 * D_b)) (cst_b c i / (4 * D_b)) (cst_b c j % (4 * D_b)) (cst_b c j / (4 * D_b))
  --> hpiece_b : ∀ i < P_b, ∀ r < R_b, ∀ f < 4, ∀ p < 4, ∀ u < P_b, pc u = sector_b p i ∨ piece_b r f p i u = offset_b f
  --> hsigns_b : ∀ c < nc_b, 0 ≤ coef_b c 0 ∧ 0 ≤ coef_b c 3 ∧ 0 ≤ coef_b c 4
  --> hwindow_b : ∀ z < nc_b * (n_b + 3), psd (cnt (n_b + 2) (z / nc_b)) fun a b => Z_b (z % nc_b) (st (z / nc_b) a) (st (z / nc_b) b) (Ktable_b (st (z / nc_b) a) b) (Gtable_b (st (z / nc_b) a) b)
  --> hsizes : between + 2 ≤ n_a + 2 ∧ 2 < nc_a ∧ 1 < nc_b
  --> hlower : coef_b 0 0 = 0 ∧ coef_b 0 1 = 0 ∧ coef_b 0 2 = 1 ∧ coef_b 0 3 = 0 ∧ edge 0 ≤ excess_b 0
  --> hupper : coef_b 1 0 = 0 ∧ coef_b 1 1 = 0 ∧ coef_b 1 2 < 0 ∧ 0 ≤ edge 1 ∧ coef_b 1 2 * edge 1 ≤ excess_b 1
  --> hlight : coef_a 0 1 = 1 ∧ ∀ i < 2, 2 * coef_a 0 3 * edge i < 1 ∧ weight 0 + edge i * (coef_a 0 2 - 2 * coef_a 0 3 * weight 0) ≤ excess_a 0
  --> hheavy : coef_a 1 1 = -1 ∧ ∀ i < 2, -1 < 2 * coef_a 1 3 * edge i ∧ edge i * (coef_a 1 2 - 2 * coef_a 1 3 * weight 1) - weight 1 ≤ excess_a 1
  --> hmain : coef_a 2 1 = 0 ∧ ∀ i < 2, ∀ j < 2, edge i * (coef_a 2 2 - 2 * coef_a 2 3 * weight j) < excess_a 2
  --> right✝ : True
  have guard : ∀ s b c y, (if used_b s b c = 0 then 0 else turn_b s b c * y) = turn_b s b c * y := fun s b c y => by
    --> s b c : ℕ;  y : ℝ  ⊢ (if used_b s b c = 0 then 0 else turn_b s b c * y) = turn_b s b c * y
    by_cases h : turn_b s b c = 0 <;> simp [used_b, h]
  have eo : ∀ l s a b c d, out_b l s a b c d = out D_b (turn T_b s) (Y_b l s) a b c d := fun l s a b c d => by
    --> l s a b c d : ℕ  ⊢ out_b l s a b c d = out D_b (turn T_b s) (Y_b l s) a b c d
    simp only [out_b, guard]; /-> ⊢ ∑ x ∈ range D_b, turn_b s b x * ∑ x_1 ∈ range D_b, turn_b s d x_1 * Y_b l s a x c x_1 = … -/ rfl
  have := S.chain D_b T_b charge_b hT_b (sec := csec_b) (pos := cpos_b) (cnt := ccnt_b) (st := cst_b) hsect_b _ hcharge_b
    K_b Y_b (fun _ _ _ _ _ => if_neg (lt_irrefl _))
    (fun l i j => step_b l (i % (4 * D_b)) (i / (4 * D_b)) (j % (4 * D_b)) (j / (4 * D_b)))
    (fun l a ha b c hc d => by simp only [low_part ha, low_part hc, high_part ha, high_part hc, step_b, eo]; /-> l a : ℕ;  ha : a < 4 * D_b;  b c : ℕ;  hc : c < 4 * D_b;  d : ℕ  ⊢ inn_b l 0 a b c d + inn_b l 1 b a d c - (out D_b (turn T_b 0) (Y_b (l + 1) 0) a b c d + out D_b (turn T_b 1) (Y_b (l + 1) 1) b a d c) = inns (Y_b l) a b c d - outs D_b T_b (Y_b (l + 1)) a b c d -/ rfl)
    hchain_b k_b hL
  --> this : 0 ≤ (S.ω (2 * k_b + 4)) (nf D_b T_b k_b (outs D_b T_b (Y_b 0)))
  rw [S.top D_b T_b amp_b (fun _ _ _ => by rw [amp_b]; rfl) (fun _ _ _ _ => by rw [amp_b]; simp) k_b (by omega)] at this
  --> this : 0 ≤ S.E (2 * k_b + 4) fun i j => back D_b (amp_b k_b) (2 ^ (2 * k_b)) (fun c d => back D_b (amp_b k_b) (2 ^ (2 * k_b)) (fun a b => outs D_b T_b (Y_b 0) a b c d) i) j
  exact this.trans_eq (S.E_congr fun i _ j _ => by simp only [G_b, Ghalf_b, first_b, eo, back, outs, Q_b])

def A_b (r : ℕ) : Mat := fun u i => ((Aint_b r i u : ℝ) - 33554432) * unit_b r

lemma gram_eq_b (facts : Facts) {r p q i j} (f g) (hr : r < R_b) (hp : p < 4) (hq : q < 4) (hi : i < 2 ^ n_b)
    (hj : j < 2 ^ n_b) (hf : f < 4 := by decide) (hg : g < 4 := by decide) : gram_b r f g p q i j = ∑ u ∈ range (2 ^ n_b),
      ((piece_b r f p i u : ℝ) - offset_b f) * unit_b r * (((piece_b r g q j u : ℝ) - offset_b g) * unit_b r) := by
  have ⟨hlink, hpc_a, hsmall_a, hlarge_a, hT_a, hsect_a, hcharge_a, hchain_a, hpiece_a, hsigns_a, hwindow_a, hpc_b, hsmall_b, hlarge_b, hT_b, hsect_b, hcharge_b, hchain_b, hpiece_b, hsigns_b, hwindow_b, hsizes, hlower, hupper, hlight, hheavy, hmain, _⟩ := facts
  --> hlink : ∀ i < 16, ∀ j < 16, link i j ≠ 0 ∨ Numerics.Hm 2 i j = 0
  --> hpc_a : pc 0 = 0 ∧ ∀ i < P2_a, pc i = i % 2 + pc (i / 2)
  --> hsmall_a : (∀ i < P_a, pc i < n_a + 1 ∧ pos i < cnt n_a (pc i) ∧ st (pc i) (pos i) = i) ∧ ∀ c < n_a + 1, ∀ t < cnt n_a c, st c t < P_a ∧ pc (st c t) = c ∧ pos (st c t) = t
  --> hlarge_a : (∀ i < P2_a, pc i < n_a + 3 ∧ pos i < cnt (n_a + 2) (pc i) ∧ st (pc i) (pos i) = i) ∧ ∀ c < n_a + 3, ∀ t < cnt (n_a + 2) c, st c t < P2_a ∧ pc (st c t) = c ∧ pos (st c t) = t
  --> hT_a : ∀ a < D_a, ∀ s < 4, ∀ b < D_a, charge_a b + 1 = charge_a a + s % 2 + s / 2 % 2 ∨ T_a a s b = 0
  --> hsect_a : (∀ i < 4 * D_a * (4 * D_a), csec_a i < ns_a ∧ cpos_a i < ccnt_a (csec_a i) ∧ cst_a (csec_a i) (cpos_a i) = i) ∧ ∀ c < ns_a, ∀ t < ccnt_a c, cst_a c t < 4 * D_a * (4 * D_a) ∧ csec_a (cst_a c t) = c ∧ cpos_a (cst_a c t) = t
  --> hcharge_a : ∀ a < 4 * D_a, ∀ b < 4 * D_a, csec_a (a + 4 * D_a * b) + charge_a (a / 4) = size_a 8 + charge_a (b / 4) + a % 2 + a / 2 % 2 + b % 2 + b / 2 % 2
  --> hchain_a : ∀ l < K_a, ∀ c < ns_a, psd (ccnt_a c) fun i j => step_a l (cst_a c i % (4 * D_a)) (cst_a c i / (4 * D_a)) (cst_a c j % (4 * D_a)) (cst_a c j / (4 * D_a))
  --> hpiece_a : ∀ i < P_a, ∀ r < R_a, ∀ f < 4, ∀ p < 4, ∀ u < P_a, pc u = sector_a p i ∨ piece_a r f p i u = offset_a f
  --> hsigns_a : ∀ c < nc_a, 0 ≤ coef_a c 0 ∧ 0 ≤ coef_a c 3 ∧ 0 ≤ coef_a c 4
  --> hwindow_a : ∀ z < nc_a * (n_a + 3), psd (cnt (n_a + 2) (z / nc_a)) fun a b => Z_a (z % nc_a) (st (z / nc_a) a) (st (z / nc_a) b) (Ktable_a (st (z / nc_a) a) b) (Gtable_a (st (z / nc_a) a) b)
  --> hpc_b : pc 0 = 0 ∧ ∀ i < P2_b, pc i = i % 2 + pc (i / 2)
  --> hsmall_b : (∀ i < P_b, pc i < n_b + 1 ∧ pos i < cnt n_b (pc i) ∧ st (pc i) (pos i) = i) ∧ ∀ c < n_b + 1, ∀ t < cnt n_b c, st c t < P_b ∧ pc (st c t) = c ∧ pos (st c t) = t
  --> hlarge_b : (∀ i < P2_b, pc i < n_b + 3 ∧ pos i < cnt (n_b + 2) (pc i) ∧ st (pc i) (pos i) = i) ∧ ∀ c < n_b + 3, ∀ t < cnt (n_b + 2) c, st c t < P2_b ∧ pc (st c t) = c ∧ pos (st c t) = t
  --> hT_b : ∀ a < D_b, ∀ s < 4, ∀ b < D_b, charge_b b + 1 = charge_b a + s % 2 + s / 2 % 2 ∨ T_b a s b = 0
  --> hsect_b : (∀ i < 4 * D_b * (4 * D_b), csec_b i < ns_b ∧ cpos_b i < ccnt_b (csec_b i) ∧ cst_b (csec_b i) (cpos_b i) = i) ∧ ∀ c < ns_b, ∀ t < ccnt_b c, cst_b c t < 4 * D_b * (4 * D_b) ∧ csec_b (cst_b c t) = c ∧ cpos_b (cst_b c t) = t
  --> hcharge_b : ∀ a < 4 * D_b, ∀ b < 4 * D_b, csec_b (a + 4 * D_b * b) + charge_b (a / 4) = size_b 8 + charge_b (b / 4) + a % 2 + a / 2 % 2 + b % 2 + b / 2 % 2
  --> hchain_b : ∀ l < K_b, ∀ c < ns_b, psd (ccnt_b c) fun i j => step_b l (cst_b c i % (4 * D_b)) (cst_b c i / (4 * D_b)) (cst_b c j % (4 * D_b)) (cst_b c j / (4 * D_b))
  --> hpiece_b : ∀ i < P_b, ∀ r < R_b, ∀ f < 4, ∀ p < 4, ∀ u < P_b, pc u = sector_b p i ∨ piece_b r f p i u = offset_b f
  --> hsigns_b : ∀ c < nc_b, 0 ≤ coef_b c 0 ∧ 0 ≤ coef_b c 3 ∧ 0 ≤ coef_b c 4
  --> hwindow_b : ∀ z < nc_b * (n_b + 3), psd (cnt (n_b + 2) (z / nc_b)) fun a b => Z_b (z % nc_b) (st (z / nc_b) a) (st (z / nc_b) b) (Ktable_b (st (z / nc_b) a) b) (Gtable_b (st (z / nc_b) a) b)
  --> hsizes : between + 2 ≤ n_a + 2 ∧ 2 < nc_a ∧ 1 < nc_b
  --> hlower : coef_b 0 0 = 0 ∧ coef_b 0 1 = 0 ∧ coef_b 0 2 = 1 ∧ coef_b 0 3 = 0 ∧ edge 0 ≤ excess_b 0
  --> hupper : coef_b 1 0 = 0 ∧ coef_b 1 1 = 0 ∧ coef_b 1 2 < 0 ∧ 0 ≤ edge 1 ∧ coef_b 1 2 * edge 1 ≤ excess_b 1
  --> hlight : coef_a 0 1 = 1 ∧ ∀ i < 2, 2 * coef_a 0 3 * edge i < 1 ∧ weight 0 + edge i * (coef_a 0 2 - 2 * coef_a 0 3 * weight 0) ≤ excess_a 0
  --> hheavy : coef_a 1 1 = -1 ∧ ∀ i < 2, -1 < 2 * coef_a 1 3 * edge i ∧ edge i * (coef_a 1 2 - 2 * coef_a 1 3 * weight 1) - weight 1 ≤ excess_a 1
  --> hmain : coef_a 2 1 = 0 ∧ ∀ i < 2, ∀ j < 2, edge i * (coef_a 2 2 - 2 * coef_a 2 3 * weight j) < excess_a 2
  --> right✝ : True
  have z1 := fun u hu => (hpiece_b i hi r hr f hf p hp u hu).resolve_left
  --> z1 : ∀ u < P_b, ¬pc u = sector_b p i → piece_b r f p i u = offset_b f
  have z2 := fun u hu => (hpiece_b j hj r hr g hg q hq u hu).resolve_left
  --> z2 : ∀ u < P_b, ¬pc u = sector_b q j → piece_b r g q j u = offset_b g
  have c1 : ∀ w v y z c, cached_b r f w v y z c = dot_b y z c := fun w v y z c =>
    ite_eq_right_iff.2 fun h => by rw [dots_b, if_pos h.2.1, h.2.2.1, h.2.2.2.1, h.2.2.2.2]
  have c2 : ∀ w v y z c, product_b r f w v y z c = dot_b y z c := fun w v y z c => by
    --> w v y z c : ℕ  ⊢ product_b r f w v y z c = dot_b y z c
    rw [product_b, c1, c1]; /-> ⊢ (if v ≤ w then dot_b y z c else dot_b z y c) = dot_b y z c -/ exact ite_eq_left_iff.2 fun _ => rcongr fun _ _ => mul_comm _ _
  simp only [gram_b, c2, dot_b]; split_ifs with e
  --> e : sector_b q j = sector_b p i
  --> ⊢ (↑(∑ t ∈ range (cnt n_b (sector_b p i)), X_b (f + 4 * (p + 4 * (r + R_b * i))) t * X_b (g + 4 * (q + 4 * (r + R_b * j))) t) - ↑(offset_b g * Xsum_b (f + 4 * (p + 4 * (r + R_b * i))) (sector_b p i)) + (↑(cnt n_b (sector_b p i) * offset_b f * offset_b g) - ↑(offset_b f * Xsum_b (g + 4 * (q + 4 * (r + R_b * j))) (sector_b p i)))) * unit_b r * unit_b r = …
  · rw [Sect.sum (n := 2 ^ n_b) (sec := pc) (pos := pos) (cnt := cnt n_b) (st := st) hsmall_b (c := sector_b p i)
      (Nat.lt_succ_of_le (min_le_right _ _)) _ fun u hu h => by simp [z1 u hu h]]
    --> ⊢ … = ∑ t ∈ range (cnt n_b (sector_b p i)), (↑(piece_b r f p i (st (sector_b p i) t)) - ↑(offset_b f)) * unit_b r * ((↑(piece_b r g q j (st (sector_b p i) t)) - ↑(offset_b g)) * unit_b r)
    have x : ∀ f < 4, ∀ p < 4, ∀ i t, t < cnt n_b (sector_b p i) →
        X_b (f + 4 * (p + 4 * (r + R_b * i))) t = piece_b r f p i (st (sector_b p i) t) := fun f hf p hp i t ht => by
      --> hp✝ : p✝ < 4;  hi : i✝ < 2 ^ n_b;  hf✝ : f✝ < 4
      --> z1 : ∀ u < P_b, ¬pc u = sector_b p✝ i✝ → piece_b r f✝ p✝ i✝ u = offset_b f✝
      --> c1 : ∀ (w v y z c : ℕ), cached_b r f✝ w v y z c = dot_b y z c
      --> c2 : ∀ (w v y z c : ℕ), product_b r f✝ w v y z c = dot_b y z c;  e : sector_b q j = sector_b p✝ i✝
      --> t : ℕ;  ht : t < cnt n_b (sector_b p i)
      --> ⊢ X_b (f + 4 * (p + 4 * (r + R_b * i))) t = piece_b r f p i (st (sector_b p i) t)
      simp only [X_b, low_part hf, high_part hf, low_part hp, high_part hp, low_part hr, high_part hr, if_pos ht]
    have c : ∀ n a b : ℕ, n * a * b = ∑ _t ∈ range n, a * b := by simp [mul_assoc]
    rw [c]; simp only [Xsum_b]; push_cast
    simp only [mul_sum, ← sum_sub_distrib, ← sum_add_distrib, sum_mul]
    --> ⊢ ∑ i_1 ∈ range (cnt n_b (sector_b p i)), (↑(X_b (f + 4 * (p + 4 * (r + R_b * i))) i_1) * ↑(X_b (g + 4 * (q + 4 * (r + R_b * j))) i_1) - ↑(offset_b g) * ↑(X_b (f + 4 * (p + 4 * (r + R_b * i))) i_1) + (↑(offset_b f) * ↑(offset_b g) - ↑(offset_b f) * ↑(X_b (g + 4 * (q + 4 * (r + R_b * j))) i_1))) * unit_b r * unit_b r = …
    exact rcongr fun t ht => by rw [x f hf p hp i t ht, x g hg q hq j t (e ▸ ht), e]; /-> t : ℕ;  ht : t < cnt n_b (sector_b p i)  ⊢ (… * … - ↑(offset_b g) * ↑(piece_b r f p i (st (sector_b p i) t)) + (↑(offset_b f) * ↑(offset_b g) - ↑(offset_b f) * ↑(piece_b r g q j (st (sector_b p i) t)))) * unit_b r * unit_b r = (↑(piece_b r f p i (st (sector_b p i) t)) - ↑(offset_b f)) * unit_b r * ((↑(piece_b r g q j (st (sector_b p i) t)) - ↑(offset_b g)) * unit_b r) -/ ring
  --> e : ¬sector_b q j = sector_b p i
  --> ⊢ 0 = ∑ u ∈ range (2 ^ n_b), (↑(piece_b r f p i u) - ↑(offset_b f)) * unit_b r * ((↑(piece_b r g q j u) - ↑(offset_b g)) * unit_b r)
  · refine (sum_eq_zero fun u hu => ?_).symm
    --> u : ℕ;  hu : u ∈ range (2 ^ n_b)
    --> ⊢ (↑(piece_b r f p i u) - ↑(offset_b f)) * unit_b r * ((↑(piece_b r g q j u) - ↑(offset_b g)) * unit_b r) = 0
    by_cases h : pc u = sector_b p i
    --> h : pc u = sector_b p i
    · simp [z2 u (mem_range.1 hu) (by omega)]
    --> h : ¬pc u = sector_b p i
    · simp [z1 u (mem_range.1 hu) h]

lemma N_eq_b (facts : Facts) {r i j} (hr : r < R_b) (hi : i < 2 ^ n_b) (hj : j < 2 ^ n_b) :
    N_b r j i = -∑ u ∈ range (2 ^ (n_b + 2)), A_b r u i * A_b r u j := by
  rw [N_b, show 2 ^ (n_b + 2) = 4 * 2 ^ n_b by ring, sum_digits]
  --> ⊢ -∑ p ∈ range 4, gram_b r 0 0 p p i j = -∑ x ∈ range 4, ∑ y ∈ range (2 ^ n_b), A_b r (x + 4 * y) i * A_b r (x + 4 * y) j
  exact congrArg _ (rcongr fun p hp => by rw [gram_eq_b facts 0 0 hr hp hp hi hj]; /-> p : ℕ;  hp : p < 4  ⊢ ∑ u ∈ range (2 ^ n_b), (↑(piece_b r 0 p i u) - ↑(offset_b 0)) * unit_b r * ((↑(piece_b r 0 p j u) - ↑(offset_b 0)) * unit_b r) = ∑ y ∈ range (2 ^ n_b), A_b r (p + 4 * y) i * A_b r (p + 4 * y) j -/ simp [piece_b, offset_b, A_b])

lemma linked_b (facts : Facts) {a b} (ha : a < 16) (hb : b < 16) (y : ℝ) :
    (if link a b = 0 then 0 else Numerics.Hm 2 a b * y) = Hm secondNeighbour 2 a b * y := …  -- left out, as it's much like another proof

lemma Hdrift_eq_b (facts : Facts) (kind c) {i j} (hi : i < 2 ^ (n_b + 2)) (hj : j < 2 ^ (n_b + 2)) :
    Hdrift_b kind c i j = KM n_b (2 * k_b) ind (drift_b kind c) i j := by
  refine Eq.trans ?_ (KM_one (2 * k_b) _ hi j).symm
  have a : i / P_b < 4 := Nat.div_lt_of_lt_mul (by rwa [pow_add] at hi)
  have b : j / P_b < 4 := Nat.div_lt_of_lt_mul (by rwa [pow_add] at hj)
  have d : i % P_b / Q_b < 4 := Nat.div_lt_of_lt_mul ((Nat.mod_lt _ (Nat.two_pow_pos _)).trans_eq (pow_add 2 (2 * k_b) 2))
  have e : ∀ i j, Hcached_b kind c i j = Hinner_b kind c i j := fun i j =>
    ite_eq_right_iff.2 fun h => by rw [Hcache_b, h.1, h.2.1, h.2.2]
  simp only [Hdrift_b, e]
  refine congrArg₂ _ (congrArg₂ _ ?_ ?_) ?_
  --> ⊢ (∑ q ∈ range 4, if link (i % 4 + 4 * (i / 4 % 4)) (j % 4 + 4 * q) = 0 then 0 else Numerics.Hm 2 (i % 4 + 4 * (i / 4 % 4)) (j % 4 + 4 * q) * drift_b kind c (q + 4 * (i / 4 / 4)) (j / 4)) = ∑ q ∈ range 4, Hm secondNeighbour 2 (i % 4 + 4 * (i / 4 % 4)) (j % 4 + 4 * q) * drift_b kind c (q + 4 * (i / 4 / 4)) (j / 4)
  · exact rcongr fun q hq => linked_b facts (by omega) (by omega) _
  --> ⊢ (if i / P_b = j / P_b then Hinner_b kind c (i % P_b) (j % P_b) else 0) = if i / 2 ^ (2 * k_b + 2) = j / 2 ^ (2 * k_b + 2) then act secondNeighbour (2 * k_b) (fun v => drift_b kind c v (j % 2 ^ (2 * k_b + 2))) (i % 2 ^ (2 * k_b + 2)) else 0
  · rw [← J_eq]; /-> ⊢ … = if … then act J (2 * k_b) … (i % 2 ^ (2 * k_b + 2)) else 0 -/ rfl
  · exact rcongr fun q hq => linked_b facts (a := i % P_b / Q_b + 4 * (i / P_b)) (b := q + 4 * (j / P_b)) (by omega) (by omega) _

lemma AHA_eq_b (facts : Facts) {r i j} (hr : r < R_b) (hi : i < 2 ^ (n_b + 2)) (hj : j < 2 ^ (n_b + 2)) :
    AHA_b r i j = KM n_b n_b (A_b r) (A_b r) i j := by
  rw [pow_add] at hi hj
  --> hi : i < 2 ^ n_b * 2 ^ 2;  hj : j < 2 ^ n_b * 2 ^ 2
  have a : i / 2 ^ n_b < 4 := Nat.div_lt_of_lt_mul hi
  have b : j / 2 ^ n_b < 4 := Nat.div_lt_of_lt_mul hj
  have li := Nat.mod_lt i (Nat.two_pow_pos n_b)
  --> li : i % 2 ^ n_b < 2 ^ n_b
  have lj := Nat.mod_lt j (Nat.two_pow_pos n_b)
  --> lj : j % 2 ^ n_b < 2 ^ n_b
  unfold AHA_b P_b KM
  refine congrArg₂ _ (congrArg₂ _ ?_ (if_congr Iff.rfl ?_ rfl)) ?_
  --> ⊢ (∑ p ∈ range 4, ∑ q ∈ range 4, if link (i % 4 + 4 * p) (j % 4 + 4 * q) = 0 then 0 else Numerics.Hm 2 (i % 4 + 4 * p) (j % 4 + 4 * q) * gram_b r 0 0 p q (i / 4) (j / 4)) = ∑ p ∈ range 4, ∑ q ∈ range 4, Hm secondNeighbour 2 (i % 4 + 4 * p) (j % 4 + 4 * q) * ∑ u ∈ range (2 ^ n_b), A_b r (p + 4 * u) (i / 4) * A_b r (q + 4 * u) (j / 4)
  · refine rcongr fun p hp => rcongr fun q hq => ?_
    --> p : ℕ;  hp : p < 4;  q : ℕ;  hq : q < 4  ⊢ (if … then 0 else …) = …
    rw [linked_b facts (by omega) (by omega), gram_eq_b facts 0 0 hr hp hq (by omega) (by omega)]
    --> ⊢ … * ∑ u ∈ range (2 ^ n_b), (↑(piece_b r 0 p (i / 4) u) - ↑(offset_b 0)) * unit_b r * ((↑(piece_b r 0 q (j / 4) u) - ↑(offset_b 0)) * unit_b r) = Hm secondNeighbour 2 (i % 4 + 4 * p) (j % 4 + 4 * q) * …
    simp [piece_b, offset_b, A_b]
  --> ⊢ AHAinner_b r (i % 2 ^ n_b) (j % 2 ^ n_b) = ∑ u ∈ range (2 ^ (n_b + 2)), A_b r u (i % 2 ^ n_b) * act secondNeighbour n_b (fun v => A_b r v (j % 2 ^ n_b)) u
  · rw [AHAinner_b, N_eq_b facts hr li lj, show 2 ^ (n_b + 2) = 4 * 2 ^ n_b by ring, sum_digits, sum_digits,
      sum_div, mul_neg, mul_sum, mul_sum, ← sum_neg_distrib, ← sum_add_distrib, ← sum_add_distrib]
    --> ⊢ ∑ x ∈ range 4, (gram_b r 0 2 x x (i % 2 ^ n_b) (j % 2 ^ n_b) / 2 + Jhalf * gram_b r 0 3 x x (i % 2 ^ n_b) (j % 2 ^ n_b) + -(Jdiag * ↑n_b * ∑ y ∈ range (2 ^ n_b), A_b r (x + 4 * y) (i % 2 ^ n_b) * A_b r (x + 4 * y) (j % 2 ^ n_b))) = ∑ x ∈ range 4, ∑ y ∈ range (2 ^ n_b), A_b r (x + 4 * y) (i % 2 ^ n_b) * act secondNeighbour n_b (fun v => A_b r v (j % 2 ^ n_b)) (x + 4 * y)
    refine rcongr fun p hp => ?_
    --> p : ℕ;  hp : p < 4
    --> ⊢ gram_b r 0 2 p p (i % 2 ^ n_b) (j % 2 ^ n_b) / 2 + Jhalf * gram_b r 0 3 p p (i % 2 ^ n_b) (j % 2 ^ n_b) + -(Jdiag * ↑n_b * ∑ y ∈ range (2 ^ n_b), A_b r (p + 4 * y) (i % 2 ^ n_b) * A_b r (p + 4 * y) (j % 2 ^ n_b)) = ∑ y ∈ range (2 ^ n_b), A_b r (p + 4 * y) (i % 2 ^ n_b) * act secondNeighbour n_b (fun v => A_b r v (j % 2 ^ n_b)) (p + 4 * y)
    rw [gram_eq_b facts 0 2 hr hp hp li lj, gram_eq_b facts 0 3 hr hp hp li lj,
      sum_div, mul_sum, mul_sum, ← sum_neg_distrib, ← sum_add_distrib, ← sum_add_distrib]
    --> ⊢ ∑ x ∈ range (2 ^ n_b), ((↑(piece_b r 0 p (i % 2 ^ n_b) x) - ↑(offset_b 0)) * unit_b r * ((↑(piece_b r 2 p (j % 2 ^ n_b) x) - ↑(offset_b 2)) * unit_b r) / 2 + Jhalf * ((↑(piece_b r 0 p (i % 2 ^ n_b) x) - ↑(offset_b 0)) * unit_b r * ((↑(piece_b r 3 p (j % 2 ^ n_b) x) - ↑(offset_b 3)) * unit_b r)) + -(Jdiag * ↑n_b * (A_b r (p + 4 * x) (i % 2 ^ n_b) * A_b r (p + 4 * x) (j % 2 ^ n_b)))) = …
    refine rcongr fun u _ => ?_
    --> u : ℕ;  x✝ : u < 2 ^ n_b  ⊢ (long)
    simp only [act, sum_sub_distrib, sum_add_distrib, ← sum_div, ← mul_sum]
    simp only [A_b, ← sum_mul, sum_sub_distrib, sum_const, card_range, nsmul_eq_mul]
    simp only [piece_b, offset_b, Jhalf, Jdiag, J_eq, Nat.reduceEqDiff, Nat.reduceLT, Nat.reduceSub, if_true, if_false,
      Nat.cast_sum, Nat.cast_mul, Nat.cast_ofNat, show Numerics.mv = mv from rfl]
    ring
  --> ⊢ (∑ p ∈ range 4, ∑ q ∈ range 4, if link (p + 4 * (i / 2 ^ n_b)) (q + 4 * (j / 2 ^ n_b)) = 0 then 0 else Numerics.Hm 2 (p + 4 * (i / 2 ^ n_b)) (q + 4 * (j / 2 ^ n_b)) * gram_b r 1 1 p q (i % 2 ^ n_b) (j % 2 ^ n_b)) = ∑ p ∈ range 4, ∑ q ∈ range 4, Hm secondNeighbour 2 (p + 4 * (i / 2 ^ n_b)) (q + 4 * (j / 2 ^ n_b)) * ∑ u ∈ range (2 ^ n_b), A_b r (u + 2 ^ n_b * p) (i % 2 ^ n_b) * A_b r (u + 2 ^ n_b * q) (j % 2 ^ n_b)
  · refine rcongr fun p hp => rcongr fun q hq => ?_
    --> p : ℕ;  hp : p < 4;  q : ℕ;  hq : q < 4  ⊢ (if … then 0 else …) = …
    rw [linked_b facts (by omega) (by omega), gram_eq_b facts 1 1 hr hp hq li lj]
    --> ⊢ … * ∑ u ∈ range (2 ^ n_b), (↑(piece_b r 1 p (i % 2 ^ n_b) u) - ↑(offset_b 1)) * unit_b r * ((↑(piece_b r 1 q (j % 2 ^ n_b) u) - ↑(offset_b 1)) * unit_b r) = Hm secondNeighbour 2 (p + 4 * (i / 2 ^ n_b)) (q + 4 * (j / 2 ^ n_b)) * …
    simp [piece_b, offset_b, A_b, P_b]

lemma window_b (facts : Facts) {L} (S : State L) (hL : n_b + 2 ≤ L) {c} (hc : c < nc_b) :
    0 ≤ S.E (n_b + 2) fun i j => Z_b c i j (optimal_b i j) (G_b i j) := by
  have ⟨hlink, hpc_a, hsmall_a, hlarge_a, hT_a, hsect_a, hcharge_a, hchain_a, hpiece_a, hsigns_a, hwindow_a, hpc_b, hsmall_b, hlarge_b, hT_b, hsect_b, hcharge_b, hchain_b, hpiece_b, hsigns_b, hwindow_b, hsizes, hlower, hupper, hlight, hheavy, hmain, _⟩ := facts
  --> hlink : ∀ i < 16, ∀ j < 16, link i j ≠ 0 ∨ Numerics.Hm 2 i j = 0
  --> hpc_a : pc 0 = 0 ∧ ∀ i < P2_a, pc i = i % 2 + pc (i / 2)
  --> hsmall_a : (∀ i < P_a, pc i < n_a + 1 ∧ pos i < cnt n_a (pc i) ∧ st (pc i) (pos i) = i) ∧ ∀ c < n_a + 1, ∀ t < cnt n_a c, st c t < P_a ∧ pc (st c t) = c ∧ pos (st c t) = t
  --> hlarge_a : (∀ i < P2_a, pc i < n_a + 3 ∧ pos i < cnt (n_a + 2) (pc i) ∧ st (pc i) (pos i) = i) ∧ ∀ c < n_a + 3, ∀ t < cnt (n_a + 2) c, st c t < P2_a ∧ pc (st c t) = c ∧ pos (st c t) = t
  --> hT_a : ∀ a < D_a, ∀ s < 4, ∀ b < D_a, charge_a b + 1 = charge_a a + s % 2 + s / 2 % 2 ∨ T_a a s b = 0
  --> hsect_a : (∀ i < 4 * D_a * (4 * D_a), csec_a i < ns_a ∧ cpos_a i < ccnt_a (csec_a i) ∧ cst_a (csec_a i) (cpos_a i) = i) ∧ ∀ c < ns_a, ∀ t < ccnt_a c, cst_a c t < 4 * D_a * (4 * D_a) ∧ csec_a (cst_a c t) = c ∧ cpos_a (cst_a c t) = t
  --> hcharge_a : ∀ a < 4 * D_a, ∀ b < 4 * D_a, csec_a (a + 4 * D_a * b) + charge_a (a / 4) = size_a 8 + charge_a (b / 4) + a % 2 + a / 2 % 2 + b % 2 + b / 2 % 2
  --> hchain_a : ∀ l < K_a, ∀ c < ns_a, psd (ccnt_a c) fun i j => step_a l (cst_a c i % (4 * D_a)) (cst_a c i / (4 * D_a)) (cst_a c j % (4 * D_a)) (cst_a c j / (4 * D_a))
  --> hpiece_a : ∀ i < P_a, ∀ r < R_a, ∀ f < 4, ∀ p < 4, ∀ u < P_a, pc u = sector_a p i ∨ piece_a r f p i u = offset_a f
  --> hsigns_a : ∀ c < nc_a, 0 ≤ coef_a c 0 ∧ 0 ≤ coef_a c 3 ∧ 0 ≤ coef_a c 4
  --> hwindow_a : ∀ z < nc_a * (n_a + 3), psd (cnt (n_a + 2) (z / nc_a)) fun a b => Z_a (z % nc_a) (st (z / nc_a) a) (st (z / nc_a) b) (Ktable_a (st (z / nc_a) a) b) (Gtable_a (st (z / nc_a) a) b)
  --> hpc_b : pc 0 = 0 ∧ ∀ i < P2_b, pc i = i % 2 + pc (i / 2)
  --> hsmall_b : (∀ i < P_b, pc i < n_b + 1 ∧ pos i < cnt n_b (pc i) ∧ st (pc i) (pos i) = i) ∧ ∀ c < n_b + 1, ∀ t < cnt n_b c, st c t < P_b ∧ pc (st c t) = c ∧ pos (st c t) = t
  --> hlarge_b : (∀ i < P2_b, pc i < n_b + 3 ∧ pos i < cnt (n_b + 2) (pc i) ∧ st (pc i) (pos i) = i) ∧ ∀ c < n_b + 3, ∀ t < cnt (n_b + 2) c, st c t < P2_b ∧ pc (st c t) = c ∧ pos (st c t) = t
  --> hT_b : ∀ a < D_b, ∀ s < 4, ∀ b < D_b, charge_b b + 1 = charge_b a + s % 2 + s / 2 % 2 ∨ T_b a s b = 0
  --> hsect_b : (∀ i < 4 * D_b * (4 * D_b), csec_b i < ns_b ∧ cpos_b i < ccnt_b (csec_b i) ∧ cst_b (csec_b i) (cpos_b i) = i) ∧ ∀ c < ns_b, ∀ t < ccnt_b c, cst_b c t < 4 * D_b * (4 * D_b) ∧ csec_b (cst_b c t) = c ∧ cpos_b (cst_b c t) = t
  --> hcharge_b : ∀ a < 4 * D_b, ∀ b < 4 * D_b, csec_b (a + 4 * D_b * b) + charge_b (a / 4) = size_b 8 + charge_b (b / 4) + a % 2 + a / 2 % 2 + b % 2 + b / 2 % 2
  --> hchain_b : ∀ l < K_b, ∀ c < ns_b, psd (ccnt_b c) fun i j => step_b l (cst_b c i % (4 * D_b)) (cst_b c i / (4 * D_b)) (cst_b c j % (4 * D_b)) (cst_b c j / (4 * D_b))
  --> hpiece_b : ∀ i < P_b, ∀ r < R_b, ∀ f < 4, ∀ p < 4, ∀ u < P_b, pc u = sector_b p i ∨ piece_b r f p i u = offset_b f
  --> hsigns_b : ∀ c < nc_b, 0 ≤ coef_b c 0 ∧ 0 ≤ coef_b c 3 ∧ 0 ≤ coef_b c 4
  --> hwindow_b : ∀ z < nc_b * (n_b + 3), psd (cnt (n_b + 2) (z / nc_b)) fun a b => Z_b (z % nc_b) (st (z / nc_b) a) (st (z / nc_b) b) (Ktable_b (st (z / nc_b) a) b) (Gtable_b (st (z / nc_b) a) b)
  --> hsizes : between + 2 ≤ n_a + 2 ∧ 2 < nc_a ∧ 1 < nc_b
  --> hlower : coef_b 0 0 = 0 ∧ coef_b 0 1 = 0 ∧ coef_b 0 2 = 1 ∧ coef_b 0 3 = 0 ∧ edge 0 ≤ excess_b 0
  --> hupper : coef_b 1 0 = 0 ∧ coef_b 1 1 = 0 ∧ coef_b 1 2 < 0 ∧ 0 ≤ edge 1 ∧ coef_b 1 2 * edge 1 ≤ excess_b 1
  --> hlight : coef_a 0 1 = 1 ∧ ∀ i < 2, 2 * coef_a 0 3 * edge i < 1 ∧ weight 0 + edge i * (coef_a 0 2 - 2 * coef_a 0 3 * weight 0) ≤ excess_a 0
  --> hheavy : coef_a 1 1 = -1 ∧ ∀ i < 2, -1 < 2 * coef_a 1 3 * edge i ∧ edge i * (coef_a 1 2 - 2 * coef_a 1 3 * weight 1) - weight 1 ≤ excess_a 1
  --> hmain : coef_a 2 1 = 0 ∧ ∀ i < 2, ∀ j < 2, edge i * (coef_a 2 2 - 2 * coef_a 2 3 * weight j) < excess_a 2
  --> right✝ : True
  refine S.E_pos (sec := pc) (pos := pos) (cnt := cnt (n_b + 2)) (st := st) hL hlarge_b hpc_b.1 hpc_b.2 _ fun s hs x => ?_
  --> s : ℕ;  hs : s < n_b + 3;  x : ℕ → ℝ
  have := hwindow_b (c + nc_b * s) (digits_lt hc hs) x
  rw [low_part hc, high_part hc] at this
  refine this.trans_eq (rcongr fun a ha => rcongr fun b hb => ?_)
  --> a : ℕ;  ha : a < cnt (n_b + 2) s;  b : ℕ;  hb : b < cnt (n_b + 2) s
  --> ⊢ x a * (fun a b => Z_b c (st s a) (st s b) (Ktable_b (st s a) b) (Gtable_b (st s a) b)) a b * x b = …
  simp only [Ktable_b, Gtable_b, (hlarge_b.2 s hs a ha).2.1, if_pos hb]

theorem inequalities_b (facts : Facts) : ∀ᶠ L in Filter.atTop, ∀ S : State L, S.Ground ham → ∃ m, 0 ≤ m ∧ ∀ c < nc_b,
    excess_b c ≤ coef_b c 0 * (observed S (n_b + 2) - Numerics.bound) + coef_b c 1 * m +
      (S.ω 3 ham - mu) * (coef_b c 2 - 2 * coef_b c 3 * m) := by
  have hη : 0 < eta := by norm_num [eta]
  have h1 := (range R_b).eventually_all.2 fun r hr => optimality' (2 * k_b) (A_b r) (drift_b 0 r) (fun i j => -1 * N_b r j i)
    (fun i hi j hj => by rw [N_eq_b facts (mem_range.1 hr) hi hj, neg_one_mul, neg_neg]; /-> r : ℕ;  hr : r ∈ range R_b;  i : ℕ;  hi : i < 2 ^ (2 * k_b + 2);  j : ℕ;  hj : j < 2 ^ (2 * k_b + 2)  ⊢ ∑ u ∈ range (2 ^ (n_b + 2)), A_b r u i * A_b r u j = ∑ u ∈ range (2 ^ (2 * k_b + 2 + 2)), A_b r u i * A_b r u j -/ rfl)
    (fun i hi j hj => by
      --> r : ℕ;  hr : r ∈ range R_b;  i : ℕ;  hi : i < 2 ^ (2 * k_b + 2);  j : ℕ;  hj : j < 2 ^ (2 * k_b + 2)
      --> ⊢ drift_b 0 r i j + drift_b 0 r j i + 2 * (-1 * N_b r j i) = 0
      simp only [drift_b, if_true, N_eq_b facts (mem_range.1 hr) hi hj, N_eq_b facts (mem_range.1 hr) hj hi, mul_comm (A_b r _ j)]
      --> ⊢ -∑ u ∈ range (2 ^ (n_b + 2)), A_b r u i * A_b r u j + -∑ x ∈ range (2 ^ (n_b + 2)), A_b r x i * A_b r x j + 2 * (-1 * -∑ u ∈ range (2 ^ (n_b + 2)), A_b r u i * A_b r u j) = 0
      ring) eta hη
  --> h1 : ∀ᶠ (x : ℕ) in Filter.atTop, ∀ i ∈ range R_b, ∀ (S : State x), S.Ground ham → (0 ≤ S.E (2 * k_b + 2) fun i_1 j => -1 * N_b i j i_1) ∧ (2 * (S.ω 3) ham * S.E (2 * k_b + 2) fun i_1 j => -1 * N_b i j i_1) - eta ≤ S.E (2 * k_b + 2 + 2) (KM (2 * k_b + 2) (2 * k_b + 2) (A_b i) (A_b i)) + S.E (2 * k_b + 2 + 2) (KM (2 * k_b + 2) (2 * k_b) ind (drift_b 0 i))
  have h2 := (range nc_b).eventually_all.2 fun c _ => optimality' (2 * k_b) (fun _ _ => 0) (drift_b 1 c) (fun _ _ => 0)
    (by simp) (fun i _ j _ => by simp only [drift_b, one_ne_zero, if_false]; ring) eta hη
  --> h2 : ∀ᶠ (x : ℕ) in Filter.atTop, ∀ i ∈ range nc_b, ∀ (S : State x), S.Ground ham → (0 ≤ S.E (2 * k_b + 2) fun x x_1 => 0) ∧ (2 * (S.ω 3) ham * S.E (2 * k_b + 2) fun x x_1 => 0) - eta ≤ S.E (2 * k_b + 2 + 2) (KM (2 * k_b + 2) (2 * k_b + 2) (fun x x_1 => 0) fun x x_1 => 0) + S.E (2 * k_b + 2 + 2) (KM (2 * k_b + 2) (2 * k_b) ind (drift_b 1 i))
  filter_upwards [h1, h2, Filter.eventually_ge_atTop (2 * (k_b + K_b) + 4)] with L h1 h2 hL S hS
  --> L : ℕ;  h1 : ∀ i ∈ range R_b, ∀ (S : State L), …;  h2 : ∀ i ∈ range nc_b, ∀ (S : State L), …
  --> hL : 2 * (k_b + K_b) + 4 ≤ L;  S : State L;  hS : S.Ground ham
  have en : 2 * k_b + 2 = n_b := rfl
  rw [en] at h1 h2
  --> h1 : ∀ i ∈ range R_b, ∀ (S : State L), S.Ground ham → (0 ≤ S.E n_b fun i_1 j => -1 * N_b i j i_1) ∧ (2 * (S.ω 3) ham * S.E n_b fun i_1 j => -1 * N_b i j i_1) - eta ≤ S.E (n_b + 2) (KM n_b n_b (A_b i) (A_b i)) + S.E (n_b + 2) (KM n_b (2 * k_b) ind (drift_b 0 i))
  --> h2 : ∀ i ∈ range nc_b, ∀ (S : State L), S.Ground ham → (0 ≤ S.E n_b fun x x_1 => 0) ∧ (2 * (S.ω 3) ham * S.E n_b fun x x_1 => 0) - eta ≤ S.E (n_b + 2) (KM n_b n_b (fun x x_1 => 0) fun x x_1 => 0) + S.E (n_b + 2) (KM n_b (2 * k_b) ind (drift_b 1 i))
  have hn : n_b + 2 ≤ L := by omega
  refine ⟨∑ r ∈ range R_b, S.E n_b fun i j => -1 * N_b r j i, sum_nonneg fun r hr => (h1 r hr S hS).1, fun c hc => ?_⟩
  --> c : ℕ;  hc : c < nc_b
  --> ⊢ excess_b c ≤ (… + coef_b c 1 * ∑ r ∈ range R_b, S.E n_b fun i j => -1 * N_b r j i) + ((S.ω 3) ham - mu) * (coef_b c 2 - 2 * coef_b c 3 * ∑ r ∈ range R_b, S.E n_b fun i j => -1 * N_b r j i)
  have hK := sum_le_sum fun r hr => (h1 r hr S hS).2
  --> hK : ∑ i ∈ range R_b, ((2 * (S.ω 3) ham * S.E n_b fun i_1 j => -1 * N_b i j i_1) - eta) ≤ ∑ i ∈ range R_b, (S.E (n_b + 2) (KM n_b n_b (A_b i) (A_b i)) + S.E (n_b + 2) (KM n_b (2 * k_b) ind (drift_b 0 i)))
  have eK : S.E (n_b + 2) optimal_b = ∑ r ∈ range R_b,
      (S.E (n_b + 2) (KM n_b n_b (A_b r) (A_b r)) + S.E (n_b + 2) (KM n_b (2 * k_b) ind (drift_b 0 r))) := by
    simp only [← S.E_add, ← S.E_sum]
    --> ⊢ S.E (n_b + 2) optimal_b = S.E (n_b + 2) fun i j => ∑ r ∈ range R_b, (KM n_b n_b (A_b r) (A_b r) i j + KM n_b (2 * k_b) ind (drift_b 0 r) i j)
    exact S.E_congr fun i hi j hj => rcongr fun r hr => by rw [AHA_eq_b facts hr hi hj, Hdrift_eq_b facts _ _ hi hj]
  rw [← eK, sum_sub_distrib, ← mul_sum, sum_const, card_range, nsmul_eq_mul] at hK
  --> hK : (2 * (S.ω 3) ham * ∑ i ∈ range R_b, …) - ↑R_b * eta ≤ S.E (n_b + 2) optimal_b
  have hC := (h2 c (mem_range.2 hc) S hS).2
  --> hC : (2 * (S.ω 3) ham * S.E n_b fun x x_1 => 0) - eta ≤ S.E (n_b + 2) (KM n_b n_b (fun x x_1 => 0) fun x x_1 => 0) + S.E (n_b + 2) (KM n_b (2 * k_b) ind (drift_b 1 c))
  rw [KM_zero, S.E_zero, S.E_zero, ← S.E_congr fun i hi j hj => Hdrift_eq_b facts 1 c hi hj] at hC
  --> hC : 2 * (S.ω 3) ham * 0 - eta ≤ 0 + S.E (n_b + 2) fun i j => Hdrift_b 1 c i j
  have hG := chain_b facts S hL
  --> hG : 0 ≤ S.E (n_b + 2) G_b
  have hZ := window_b facts S hn hc
  --> hZ : 0 ≤ S.E (n_b + 2) fun i j => Z_b c i j (optimal_b i j) (G_b i j)
  simp only [Z_b, S.E_add, S.E_sub, S.E_mul] at hZ
  rw [S.E_hi (n := n_b) (P := P_b) (by omega) hn rfl fun i j => ∑ r ∈ range R_b, N_b r j i,
    S.E_hi (n := 3) (P := 8) (by omega) hn rfl (Numerics.Hm 1), S.E_hi (n := n_b + 1) (P := P1_b) (by omega) hn rfl (shift_b c),
    S.E_lo (n := n_b + 1) hn (shift_b c), S.E_sum, S.E_ind hn, S.E_ham (by omega)] at hZ
  simp only [S.E_mul, ← mul_sum] at hK ⊢
  --> hK : 2 * (S.ω 3) ham * (-1 * ∑ i ∈ range R_b, S.E n_b fun i_1 j => N_b i j i_1) - ↑R_b * eta ≤ S.E (n_b + 2) optimal_b
  --> ⊢ excess_b c ≤ … + coef_b c 1 * (-1 * ∑ i ∈ range R_b, S.E n_b fun i_1 j => N_b i j i_1) + ((S.ω 3) ham - mu) * (coef_b c 2 - 2 * coef_b c 3 * (-1 * ∑ i ∈ range R_b, S.E n_b fun i_1 j => N_b i j i_1))
  obtain ⟨-, s3, s4⟩ : 0 ≤ coef_b c 0 ∧ 0 ≤ coef_b c 3 ∧ 0 ≤ coef_b c 4 := by
    have ⟨hlink, hpc_a, hsmall_a, hlarge_a, hT_a, hsect_a, hcharge_a, hchain_a, hpiece_a, hsigns_a, hwindow_a, hpc_b, hsmall_b, hlarge_b, hT_b, hsect_b, hcharge_b, hchain_b, hpiece_b, hsigns_b, hwindow_b, hsizes, hlower, hupper, hlight, hheavy, hmain, _⟩ := facts
    --> hlink : ∀ i < 16, ∀ j < 16, link i j ≠ 0 ∨ Numerics.Hm 2 i j = 0
    --> hpc_a : pc 0 = 0 ∧ ∀ i < P2_a, pc i = i % 2 + pc (i / 2)
    --> hsmall_a : (∀ i < P_a, pc i < n_a + 1 ∧ pos i < cnt n_a (pc i) ∧ st (pc i) (pos i) = i) ∧ ∀ c < n_a + 1, ∀ t < cnt n_a c, st c t < P_a ∧ pc (st c t) = c ∧ pos (st c t) = t
    --> hlarge_a : (∀ i < P2_a, pc i < n_a + 3 ∧ pos i < cnt (n_a + 2) (pc i) ∧ st (pc i) (pos i) = i) ∧ ∀ c < n_a + 3, ∀ t < cnt (n_a + 2) c, st c t < P2_a ∧ pc (st c t) = c ∧ pos (st c t) = t
    --> hT_a : ∀ a < D_a, ∀ s < 4, ∀ b < D_a, charge_a b + 1 = charge_a a + s % 2 + s / 2 % 2 ∨ T_a a s b = 0
    --> hsect_a : (∀ i < 4 * D_a * (4 * D_a), csec_a i < ns_a ∧ cpos_a i < ccnt_a (csec_a i) ∧ cst_a (csec_a i) (cpos_a i) = i) ∧ ∀ c < ns_a, ∀ t < ccnt_a c, cst_a c t < 4 * D_a * (4 * D_a) ∧ csec_a (cst_a c t) = c ∧ cpos_a (cst_a c t) = t
    --> hcharge_a : ∀ a < 4 * D_a, ∀ b < 4 * D_a, csec_a (a + 4 * D_a * b) + charge_a (a / 4) = size_a 8 + charge_a (b / 4) + a % 2 + a / 2 % 2 + b % 2 + b / 2 % 2
    --> hchain_a : ∀ l < K_a, ∀ c < ns_a, psd (ccnt_a c) fun i j => step_a l (cst_a c i % (4 * D_a)) (cst_a c i / (4 * D_a)) (cst_a c j % (4 * D_a)) (cst_a c j / (4 * D_a))
    --> hpiece_a : ∀ i < P_a, ∀ r < R_a, ∀ f < 4, ∀ p < 4, ∀ u < P_a, pc u = sector_a p i ∨ piece_a r f p i u = offset_a f
    --> hsigns_a : ∀ c < nc_a, 0 ≤ coef_a c 0 ∧ 0 ≤ coef_a c 3 ∧ 0 ≤ coef_a c 4
    --> hwindow_a : ∀ z < nc_a * (n_a + 3), psd (cnt (n_a + 2) (z / nc_a)) fun a b => Z_a (z % nc_a) (st (z / nc_a) a) (st (z / nc_a) b) (Ktable_a (st (z / nc_a) a) b) (Gtable_a (st (z / nc_a) a) b)
    --> hpc_b : pc 0 = 0 ∧ ∀ i < P2_b, pc i = i % 2 + pc (i / 2)
    --> hsmall_b : (∀ i < P_b, pc i < n_b + 1 ∧ pos i < cnt n_b (pc i) ∧ st (pc i) (pos i) = i) ∧ ∀ c < n_b + 1, ∀ t < cnt n_b c, st c t < P_b ∧ pc (st c t) = c ∧ pos (st c t) = t
    --> hlarge_b : (∀ i < P2_b, pc i < n_b + 3 ∧ pos i < cnt (n_b + 2) (pc i) ∧ st (pc i) (pos i) = i) ∧ ∀ c < n_b + 3, ∀ t < cnt (n_b + 2) c, st c t < P2_b ∧ pc (st c t) = c ∧ pos (st c t) = t
    --> hT_b : ∀ a < D_b, ∀ s < 4, ∀ b < D_b, charge_b b + 1 = charge_b a + s % 2 + s / 2 % 2 ∨ T_b a s b = 0
    --> hsect_b : (∀ i < 4 * D_b * (4 * D_b), csec_b i < ns_b ∧ cpos_b i < ccnt_b (csec_b i) ∧ cst_b (csec_b i) (cpos_b i) = i) ∧ ∀ c < ns_b, ∀ t < ccnt_b c, cst_b c t < 4 * D_b * (4 * D_b) ∧ csec_b (cst_b c t) = c ∧ cpos_b (cst_b c t) = t
    --> hcharge_b : ∀ a < 4 * D_b, ∀ b < 4 * D_b, csec_b (a + 4 * D_b * b) + charge_b (a / 4) = size_b 8 + charge_b (b / 4) + a % 2 + a / 2 % 2 + b % 2 + b / 2 % 2
    --> hchain_b : ∀ l < K_b, ∀ c < ns_b, psd (ccnt_b c) fun i j => step_b l (cst_b c i % (4 * D_b)) (cst_b c i / (4 * D_b)) (cst_b c j % (4 * D_b)) (cst_b c j / (4 * D_b))
    --> hpiece_b : ∀ i < P_b, ∀ r < R_b, ∀ f < 4, ∀ p < 4, ∀ u < P_b, pc u = sector_b p i ∨ piece_b r f p i u = offset_b f
    --> hsigns_b : ∀ c < nc_b, 0 ≤ coef_b c 0 ∧ 0 ≤ coef_b c 3 ∧ 0 ≤ coef_b c 4
    --> hwindow_b : ∀ z < nc_b * (n_b + 3), psd (cnt (n_b + 2) (z / nc_b)) fun a b => Z_b (z % nc_b) (st (z / nc_b) a) (st (z / nc_b) b) (Ktable_b (st (z / nc_b) a) b) (Gtable_b (st (z / nc_b) a) b)
    --> hsizes : between + 2 ≤ n_a + 2 ∧ 2 < nc_a ∧ 1 < nc_b
    --> hlower : coef_b 0 0 = 0 ∧ coef_b 0 1 = 0 ∧ coef_b 0 2 = 1 ∧ coef_b 0 3 = 0 ∧ edge 0 ≤ excess_b 0
    --> hupper : coef_b 1 0 = 0 ∧ coef_b 1 1 = 0 ∧ coef_b 1 2 < 0 ∧ 0 ≤ edge 1 ∧ coef_b 1 2 * edge 1 ≤ excess_b 1
    --> hlight : coef_a 0 1 = 1 ∧ ∀ i < 2, 2 * coef_a 0 3 * edge i < 1 ∧ weight 0 + edge i * (coef_a 0 2 - 2 * coef_a 0 3 * weight 0) ≤ excess_a 0
    --> hheavy : coef_a 1 1 = -1 ∧ ∀ i < 2, -1 < 2 * coef_a 1 3 * edge i ∧ edge i * (coef_a 1 2 - 2 * coef_a 1 3 * weight 1) - weight 1 ≤ excess_a 1
    --> hmain : coef_a 2 1 = 0 ∧ ∀ i < 2, ∀ j < 2, edge i * (coef_a 2 2 - 2 * coef_a 2 3 * weight j) < excess_a 2
    --> right✝ : True
    exact hsigns_b c hc
  rw [excess_b, observed]
  --> ⊢ coef_b c 5 - eta * (1 + ↑R_b * coef_b c 3) - coef_b c 0 * Numerics.bound ≤ coef_b c 0 * ((Numerics.sign * S.E (n_b + 2) fun i j => if i / reach = j / reach then Numerics.pairM (i % reach) (j % reach) else 0) - Numerics.bound) + … + …
  linear_combination hZ + hC + mul_le_mul_of_nonneg_left hK s3 + mul_nonneg s4 hG

end
end Boot

/-! # The conclusion -/
namespace Boot
open Numerics hiding ind sw mv Hm pairM zero half sign bound

lemma corner {f : ℕ → ℝ} {t : ℝ} (h0 : f 0 ≤ t) (h1 : t ≤ f 1) (y : ℝ) : ∃ i < 2, t * y ≤ f i * y :=
  (le_total y 0).elim (fun h => ⟨0, by decide, mul_le_mul_of_nonpos_right h0 h⟩)
    fun h => ⟨1, by decide, mul_le_mul_of_nonneg_right h1 h⟩

theorem claim (facts : Facts) : Claim Numerics.bound := by
  have h := (inequalities_a facts).and ((inequalities_b facts).and (Filter.eventually_ge_atTop (n_a + 2)))
  obtain ⟨L, hL⟩ := Filter.eventually_atTop.1 h
  --> L : ℕ
  refine Filter.eventually_atTop.2 ⟨L, fun n hn _ ψ hψ => ?_⟩
  --> n : ℕ;  hn : L ≤ n;  x✝ : NeZero n;  ψ : (ZMod (2 * n) → Fin 2) → ℂ
  --> hψ : IsGroundState (hamiltonian (2 * n)) ψ  ⊢ 2 * ↑n * Numerics.bound ≤ mean (correlation (2 * n)) ψ
  obtain ⟨ha, hb, hl⟩ := hL (2 * n) (by omega)
  --> ha : ∀ (S : State (2 * n)), S.Ground ham → ∃ m, 0 ≤ m ∧ ∀ c < nc_a, excess_a c ≤ coef_a c 0 * (observed S (n_a + 2) - Numerics.bound) + coef_a c 1 * m + ((S.ω 3) ham - mu) * (coef_a c 2 - 2 * coef_a c 3 * m)
  --> hb : ∀ (S : State (2 * n)), S.Ground ham → ∃ m, 0 ≤ m ∧ ∀ c < nc_b, excess_b c ≤ coef_b c 0 * (observed S (n_b + 2) - Numerics.bound) + coef_b c 1 * m + ((S.ω 3) ham - mu) * (coef_b c 2 - 2 * coef_b c 3 * m)
  --> hl : n_a + 2 ≤ 2 * n
  have hs : IsState ψ := hψ.1
  obtain ⟨m, -, ia⟩ := ha _ (ring_ground ψ hs hψ)
  --> m : ℝ
  --> ia : ∀ c < nc_a, excess_a c ≤ coef_a c 0 * (observed (ringState ψ hs) (n_a + 2) - Numerics.bound) + coef_a c 1 * m + (((ringState ψ hs).ω 3) ham - mu) * (coef_a c 2 - 2 * coef_a c 3 * m)
  obtain ⟨m', hm, ib⟩ := hb _ (ring_ground ψ hs hψ)
  --> m' : ℝ;  hm : 0 ≤ m'
  --> ib : ∀ c < nc_b, excess_b c ≤ coef_b c 0 * (observed (ringState ψ hs) (n_b + 2) - Numerics.bound) + coef_b c 1 * m' + (((ringState ψ hs).ω 3) ham - mu) * (coef_b c 2 - 2 * coef_b c 3 * m')
  have ⟨hlink, hpc_a, hsmall_a, hlarge_a, hT_a, hsect_a, hcharge_a, hchain_a, hpiece_a, hsigns_a, hwindow_a, hpc_b, hsmall_b, hlarge_b, hT_b, hsect_b, hcharge_b, hchain_b, hpiece_b, hsigns_b, hwindow_b, hsizes, hlower, hupper, hlight, hheavy, hmain, _⟩ := facts
  --> hlink : ∀ i < 16, ∀ j < 16, link i j ≠ 0 ∨ Numerics.Hm 2 i j = 0
  --> hpc_a : pc 0 = 0 ∧ ∀ i < P2_a, pc i = i % 2 + pc (i / 2)
  --> hsmall_a : (∀ i < P_a, pc i < n_a + 1 ∧ pos i < cnt n_a (pc i) ∧ st (pc i) (pos i) = i) ∧ ∀ c < n_a + 1, ∀ t < cnt n_a c, st c t < P_a ∧ pc (st c t) = c ∧ pos (st c t) = t
  --> hlarge_a : (∀ i < P2_a, pc i < n_a + 3 ∧ pos i < cnt (n_a + 2) (pc i) ∧ st (pc i) (pos i) = i) ∧ ∀ c < n_a + 3, ∀ t < cnt (n_a + 2) c, st c t < P2_a ∧ pc (st c t) = c ∧ pos (st c t) = t
  --> hT_a : ∀ a < D_a, ∀ s < 4, ∀ b < D_a, charge_a b + 1 = charge_a a + s % 2 + s / 2 % 2 ∨ T_a a s b = 0
  --> hsect_a : (∀ i < 4 * D_a * (4 * D_a), csec_a i < ns_a ∧ cpos_a i < ccnt_a (csec_a i) ∧ cst_a (csec_a i) (cpos_a i) = i) ∧ ∀ c < ns_a, ∀ t < ccnt_a c, cst_a c t < 4 * D_a * (4 * D_a) ∧ csec_a (cst_a c t) = c ∧ cpos_a (cst_a c t) = t
  --> hcharge_a : ∀ a < 4 * D_a, ∀ b < 4 * D_a, csec_a (a + 4 * D_a * b) + charge_a (a / 4) = size_a 8 + charge_a (b / 4) + a % 2 + a / 2 % 2 + b % 2 + b / 2 % 2
  --> hchain_a : ∀ l < K_a, ∀ c < ns_a, psd (ccnt_a c) fun i j => step_a l (cst_a c i % (4 * D_a)) (cst_a c i / (4 * D_a)) (cst_a c j % (4 * D_a)) (cst_a c j / (4 * D_a))
  --> hpiece_a : ∀ i < P_a, ∀ r < R_a, ∀ f < 4, ∀ p < 4, ∀ u < P_a, pc u = sector_a p i ∨ piece_a r f p i u = offset_a f
  --> hsigns_a : ∀ c < nc_a, 0 ≤ coef_a c 0 ∧ 0 ≤ coef_a c 3 ∧ 0 ≤ coef_a c 4
  --> hwindow_a : ∀ z < nc_a * (n_a + 3), psd (cnt (n_a + 2) (z / nc_a)) fun a b => Z_a (z % nc_a) (st (z / nc_a) a) (st (z / nc_a) b) (Ktable_a (st (z / nc_a) a) b) (Gtable_a (st (z / nc_a) a) b)
  --> hpc_b : pc 0 = 0 ∧ ∀ i < P2_b, pc i = i % 2 + pc (i / 2)
  --> hsmall_b : (∀ i < P_b, pc i < n_b + 1 ∧ pos i < cnt n_b (pc i) ∧ st (pc i) (pos i) = i) ∧ ∀ c < n_b + 1, ∀ t < cnt n_b c, st c t < P_b ∧ pc (st c t) = c ∧ pos (st c t) = t
  --> hlarge_b : (∀ i < P2_b, pc i < n_b + 3 ∧ pos i < cnt (n_b + 2) (pc i) ∧ st (pc i) (pos i) = i) ∧ ∀ c < n_b + 3, ∀ t < cnt (n_b + 2) c, st c t < P2_b ∧ pc (st c t) = c ∧ pos (st c t) = t
  --> hT_b : ∀ a < D_b, ∀ s < 4, ∀ b < D_b, charge_b b + 1 = charge_b a + s % 2 + s / 2 % 2 ∨ T_b a s b = 0
  --> hsect_b : (∀ i < 4 * D_b * (4 * D_b), csec_b i < ns_b ∧ cpos_b i < ccnt_b (csec_b i) ∧ cst_b (csec_b i) (cpos_b i) = i) ∧ ∀ c < ns_b, ∀ t < ccnt_b c, cst_b c t < 4 * D_b * (4 * D_b) ∧ csec_b (cst_b c t) = c ∧ cpos_b (cst_b c t) = t
  --> hcharge_b : ∀ a < 4 * D_b, ∀ b < 4 * D_b, csec_b (a + 4 * D_b * b) + charge_b (a / 4) = size_b 8 + charge_b (b / 4) + a % 2 + a / 2 % 2 + b % 2 + b / 2 % 2
  --> hchain_b : ∀ l < K_b, ∀ c < ns_b, psd (ccnt_b c) fun i j => step_b l (cst_b c i % (4 * D_b)) (cst_b c i / (4 * D_b)) (cst_b c j % (4 * D_b)) (cst_b c j / (4 * D_b))
  --> hpiece_b : ∀ i < P_b, ∀ r < R_b, ∀ f < 4, ∀ p < 4, ∀ u < P_b, pc u = sector_b p i ∨ piece_b r f p i u = offset_b f
  --> hsigns_b : ∀ c < nc_b, 0 ≤ coef_b c 0 ∧ 0 ≤ coef_b c 3 ∧ 0 ≤ coef_b c 4
  --> hwindow_b : ∀ z < nc_b * (n_b + 3), psd (cnt (n_b + 2) (z / nc_b)) fun a b => Z_b (z % nc_b) (st (z / nc_b) a) (st (z / nc_b) b) (Ktable_b (st (z / nc_b) a) b) (Gtable_b (st (z / nc_b) a) b)
  --> hsizes : between + 2 ≤ n_a + 2 ∧ 2 < nc_a ∧ 1 < nc_b
  --> hlower : coef_b 0 0 = 0 ∧ coef_b 0 1 = 0 ∧ coef_b 0 2 = 1 ∧ coef_b 0 3 = 0 ∧ edge 0 ≤ excess_b 0
  --> hupper : coef_b 1 0 = 0 ∧ coef_b 1 1 = 0 ∧ coef_b 1 2 < 0 ∧ 0 ≤ edge 1 ∧ coef_b 1 2 * edge 1 ≤ excess_b 1
  --> hlight : coef_a 0 1 = 1 ∧ ∀ i < 2, 2 * coef_a 0 3 * edge i < 1 ∧ weight 0 + edge i * (coef_a 0 2 - 2 * coef_a 0 3 * weight 0) ≤ excess_a 0
  --> hheavy : coef_a 1 1 = -1 ∧ ∀ i < 2, -1 < 2 * coef_a 1 3 * edge i ∧ edge i * (coef_a 1 2 - 2 * coef_a 1 3 * weight 1) - weight 1 ≤ excess_a 1
  --> hmain : coef_a 2 1 = 0 ∧ ∀ i < 2, ∀ j < 2, edge i * (coef_a 2 2 - 2 * coef_a 2 3 * weight j) < excess_a 2
  --> right✝ : True
  have e : mean (correlation (2 * n)) ψ = 2 * n * observed (ringState ψ hs) (n_a + 2) := by
    have s : Numerics.sign = (-1) ^ distance := by norm_num [Numerics.sign, distance]
    have p : ∑ x : ZMod (2 * n), mean (exchange x (x + (distance : ZMod (2 * n)))) ψ = _ :=
      ring_pair ψ hs (d := between) (hsizes.1.trans hl)
    --> p : ∑ x, mean (exchange x (x + ↑distance)) ψ = ↑(2 * n) * ((ringState ψ hs).ω (between + 2)) (pair between)
    rw [observed, State.E_hi _ (P := reach) hsizes.1 hl rfl Numerics.pairM, correlation, mean_sum]
    --> ⊢ ∑ x, mean ((-1) ^ distance • exchange x (x + ↑distance)) ψ = 2 * ↑n * (Numerics.sign * (ringState ψ hs).E (between + 2) Numerics.pairM)
    simp only [mean_smul, ← Finset.mul_sum]
    --> ⊢ (-1) ^ distance * ∑ i, mean (exchange i (i + ↑distance)) ψ = …
    rw [p, State.pair' _ (hsizes.1.trans hl), s, mul_left_comm]; push_cast; /-> ⊢ 2 * ↑n * ((-1) ^ distance * (ringState ψ hs).E (between + 2) (pairM (2 ^ between))) = 2 * ↑n * ((-1) ^ distance * …) -/ rfl
  rw [e]
  --> ⊢ 2 * ↑n * Numerics.bound ≤ 2 * ↑n * observed (ringState ψ hs) (n_a + 2)
  generalize observed (ringState ψ hs) (n_a + 2) = o at *
  --> o : ℝ;  ia : ∀ c < nc_a, excess_a c ≤ coef_a c 0 * (o - Numerics.bound) + coef_a c 1 * m + …
  --> e : mean (correlation (2 * n)) ψ = 2 * ↑n * o  ⊢ 2 * ↑n * Numerics.bound ≤ 2 * ↑n * o
  refine mul_le_mul_of_nonneg_left (le_of_not_gt fun lt => ?_) (by positivity)
  --> lt : o < Numerics.bound  ⊢ False
  have c2 := hsizes.2.1
  --> c2 : 2 < nc_a
  have c1 : 1 < nc_a := Nat.lt_of_succ_lt c2
  have c0 : 0 < nc_a := Nat.lt_of_succ_lt c1
  have neg := fun c hc => mul_nonpos_of_nonneg_of_nonpos (hsigns_a c hc).1 (sub_nonpos.2 lt.le)
  --> neg : ∀ c < nc_a, coef_a c 0 * (o - Numerics.bound) ≤ 0
  have i0 := ia 0 c0; have i1 := ia 1 c1; have i2 := ia 2 c2
  --> i0 : excess_a 0 ≤ coef_a 0 0 * (o - Numerics.bound) + coef_a 0 1 * m + (((ringState ψ hs).ω 3) ham - mu) * (coef_a 0 2 - 2 * coef_a 0 3 * m)
  --> i1 : excess_a 1 ≤ coef_a 1 0 * (o - Numerics.bound) + coef_a 1 1 * m + (((ringState ψ hs).ω 3) ham - mu) * (coef_a 1 2 - 2 * coef_a 1 3 * m)
  --> i2 : excess_a 2 ≤ coef_a 2 0 * (o - Numerics.bound) + coef_a 2 1 * m + (((ringState ψ hs).ω 3) ham - mu) * (coef_a 2 2 - 2 * coef_a 2 3 * m)
  have j0 := ib 0 (Nat.lt_of_succ_lt hsizes.2.2); have j1 := ib 1 hsizes.2.2
  --> j0 : excess_b 0 ≤ coef_b 0 0 * (observed (ringState ψ hs) (n_b + 2) - Numerics.bound) + coef_b 0 1 * m' + (((ringState ψ hs).ω 3) ham - mu) * (coef_b 0 2 - 2 * coef_b 0 3 * m')
  --> j1 : excess_b 1 ≤ coef_b 1 0 * (observed (ringState ψ hs) (n_b + 2) - Numerics.bound) + coef_b 1 1 * m' + (((ringState ψ hs).ω 3) ham - mu) * (coef_b 1 2 - 2 * coef_b 1 3 * m')
  rw [hlight.1] at i0; rw [hheavy.1] at i1; rw [hmain.1] at i2
  --> i0 : excess_a 0 ≤ coef_a 0 0 * (o - Numerics.bound) + 1 * m + …
  --> i1 : excess_a 1 ≤ coef_a 1 0 * (o - Numerics.bound) + -1 * m + …
  --> i2 : excess_a 2 ≤ coef_a 2 0 * (o - Numerics.bound) + 0 * m + …
  rw [hlower.1, hlower.2.1, hlower.2.2.1, hlower.2.2.2.1] at j0; rw [hupper.1, hupper.2.1] at j1
  --> j0 : excess_b 0 ≤ 0 * … + 0 * m' + (((ringState ψ hs).ω 3) ham - mu) * (1 - 2 * 0 * m')
  --> j1 : excess_b 1 ≤ 0 * … + 0 * m' + …
  generalize (ringState ψ hs).ω 3 ham - mu = t at i0 i1 i2 j0 j1
  --> t : ℝ
  --> i0 : excess_a 0 ≤ coef_a 0 0 * (o - Numerics.bound) + 1 * m + t * (coef_a 0 2 - 2 * coef_a 0 3 * m)
  --> i1 : excess_a 1 ≤ coef_a 1 0 * (o - Numerics.bound) + -1 * m + t * (coef_a 1 2 - 2 * coef_a 1 3 * m)
  --> i2 : excess_a 2 ≤ coef_a 2 0 * (o - Numerics.bound) + 0 * m + t * (coef_a 2 2 - 2 * coef_a 2 3 * m)
  --> j0 : excess_b 0 ≤ 0 * (observed (ringState ψ hs) (n_b + 2) - Numerics.bound) + 0 * m' + t * (1 - 2 * 0 * m')
  --> j1 : excess_b 1 ≤ … + t * (coef_b 1 2 - 2 * coef_b 1 3 * m')
  have t0 : edge 0 ≤ t := by linarith only [j0, hlower.2.2.2.2]
  have t1 : t ≤ edge 1 := le_of_not_gt fun h => by
    --> h : edge 1 < t
    linarith only [j1, mul_lt_mul_of_neg_left h hupper.2.2.1, hupper.2.2.2.2,
      mul_nonneg (hupper.2.2.2.1.trans h.le) (mul_nonneg (hsigns_b 1 hsizes.2.2).2.1 hm)]
  have m0 : weight 0 ≤ m := le_of_not_gt fun h => by
    --> h : m < weight 0
    obtain ⟨i, hi, p⟩ := corner t0 t1 (2 * coef_a 0 3)
    --> i : ℕ;  hi : i < 2;  p : t * (2 * coef_a 0 3) ≤ edge i * (2 * coef_a 0 3)
    obtain ⟨j, hj, q⟩ := corner t0 t1 (coef_a 0 2 - 2 * coef_a 0 3 * weight 0)
    --> j : ℕ;  hj : j < 2
    --> q : t * (coef_a 0 2 - 2 * coef_a 0 3 * weight 0) ≤ edge j * (coef_a 0 2 - 2 * coef_a 0 3 * weight 0)
    have a : 0 < 1 - 2 * coef_a 0 3 * t := by linarith only [p, (hlight.2 i hi).1]
    linarith only [mul_lt_mul_of_pos_left h a, q, (hlight.2 j hj).2, i0, neg 0 c0]
  have m1 : m ≤ weight 1 := le_of_not_gt fun h => by
    --> h : weight 1 < m
    obtain ⟨i, hi, p⟩ := corner t0 t1 (-2 * coef_a 1 3)
    --> i : ℕ;  hi : i < 2;  p : t * (-2 * coef_a 1 3) ≤ edge i * (-2 * coef_a 1 3)
    obtain ⟨j, hj, q⟩ := corner t0 t1 (coef_a 1 2 - 2 * coef_a 1 3 * weight 1)
    --> j : ℕ;  hj : j < 2
    --> q : t * (coef_a 1 2 - 2 * coef_a 1 3 * weight 1) ≤ edge j * (coef_a 1 2 - 2 * coef_a 1 3 * weight 1)
    have a : 0 < 1 + 2 * coef_a 1 3 * t := by linarith only [p, (hheavy.2 i hi).1]
    linarith only [mul_lt_mul_of_pos_left h a, q, (hheavy.2 j hj).2, i1, neg 1 c1]
  obtain ⟨i, hi, p⟩ := corner t0 t1 (coef_a 2 2 - 2 * coef_a 2 3 * m)
  --> i : ℕ;  hi : i < 2
  --> p : t * (coef_a 2 2 - 2 * coef_a 2 3 * m) ≤ edge i * (coef_a 2 2 - 2 * coef_a 2 3 * m)
  obtain ⟨j, hj, q⟩ := corner m0 m1 (-2 * coef_a 2 3 * edge i)
  --> j : ℕ;  hj : j < 2;  q : m * (-2 * coef_a 2 3 * edge i) ≤ weight j * (-2 * coef_a 2 3 * edge i)
  linarith only [p, q, hmain.2 i hi j hj, i2, neg 2 c2]

end Boot

theorem main : Facts → Claim (0.12284264) := fun facts => by
  --> ⊢ Claim 0.12284264
  have e : Numerics.bound = (0.12284264) := by norm_num [Numerics.bound]
  rw [← e]; /-> ⊢ Claim Numerics.bound -/ exact Boot.claim facts
```
